# Falicov–Kimball model, with the ions placed anywhere: bounds proved in Lean

## Problem

I want a rigorous lower bound on the ground-state energy per site of the Falicov–Kimball model on the square lattice, one of the simplest models in which electrons make ions crystallize. Spinless electrons hop between neighbouring sites, and each site i has wᵢ = 0 or 1 static ions. The Hamiltonian is H = −Σ⟨ij⟩ (cᵢ†cⱼ + cⱼ†cᵢ) + Σᵢ (wᵢ − ½) [U (nᵢ − ½) − μ], with U = 3 and μ = 0.1 in units of the hopping. The bound must hold for any number of electrons and for every number and arrangement of ions, on a periodic L × L lattice in the limit of large L. The known value, from my own calculation for a checkerboard of ions, which is the best arrangement that I have found, is -1.1786284568456.

## Result

The exact value is -1.17862845684560189141834021622597546736673308604181878969075741297862628443419… The proved lower and upper bounds agree to 1299999 decimal places. The bounds differ by 8.5e-1300001 of the size of the lower one. The known value quoted above is only approximate.

## The claim in Lean 4

```lean
import Mathlib

open scoped Matrix

/-- The repulsion between an electron and an ion on the same site. -/
noncomputable def repulsion : ℝ := 3

/-- The chemical potential of the ions. -/
noncomputable def ionPotential : ℝ := 0.1

/-- The sites of a periodic square lattice of side `L`, ordered row by row. Addition wraps round. -/
abbrev Site (L : ℕ) := Fin L ×ₗ Fin L

/-- Operators on spinless electrons. A basis state is the set of occupied sites. -/
abbrev Operator (L : ℕ) := Matrix (Finset (Site L)) (Finset (Site L)) ℝ

/-- Removes an electron from site `x`, with a sign for each electron before it. -/
noncomputable def annihilate {L : ℕ} (x : Site L) : Operator L :=
  .of fun s t => if x ∉ s ∧ t = insert x s then (-1) ^ (s.filter fun y => y < x).card else 0

/-- The number of electrons at site `x`. -/
noncomputable def number {L : ℕ} (x : Site L) : Operator L :=
  (annihilate x)ᵀ * annihilate x

/-- Moves an electron from `x` to `y`, or back. -/
noncomputable def hop {L : ℕ} (x y : Site L) : Operator L :=
  (annihilate y)ᵀ * annihilate x + (annihilate x)ᵀ * annihilate y

/-- The Hamiltonian with ions at the sites `ions`. -/
noncomputable def hamiltonian {L : ℕ} [NeZero L] (ions : Finset (Site L)) : Operator L :=
  ∑ x, (-hop x (x + toLex (1, 0)) - hop x (x + toLex (0, 1)) +
    (if x ∈ ions then 1 / 2 else -1 / 2 : ℝ) •
      (repulsion • number x - (repulsion / 2 + ionPotential) • 1))

/-- `ψ` is a normalised state, given by its amplitude on each basis state. The Hamiltonian is real,
so real amplitudes are enough. -/
def IsState {B : Type} [Fintype B] (ψ : B → ℝ) : Prop :=
  ∑ s, ψ s ^ 2 = 1

/-- The mean of the operator `A` in the state `ψ`. -/
noncomputable def mean {B : Type} [Fintype B] (A : Matrix B B ℝ) (ψ : B → ℝ) : ℝ :=
  ψ ⬝ᵥ A *ᵥ ψ

/-- On every large enough lattice, wherever the ions are, every state's energy per site is at least
`bound`. -/
def Claim (bound : ℝ) : Prop :=
  ∀ᶠ L : ℕ in Filter.atTop, ∀ [NeZero L], ∀ (ions : Finset (Site L)) ψ, IsState ψ →
    L ^ 2 * bound ≤ mean (hamiltonian ions) ψ
```

No numerical facts are assumed, so `Facts` below is just `True`.

## Proof

Comments that start with `-->` or `/->` are Lean's own output: what is new in the first goal and its hypotheses before the next tactic, apart from very long entries. In them, … is a subterm that hasn't changed since that goal or hypothesis was last shown.

```lean
/-! ## Functions of real symmetric matrices -/
namespace FK
section
open Matrix Finset
variable {n : Type} [Fintype n] [DecidableEq n]

/-- `tf f h` is the trace of `f(h)`. -/
noncomputable def tf (f : ℝ → ℝ) (h : Matrix n n ℝ) : ℝ := (cfc f h).trace

lemma herm {h : Matrix n n ℝ} (hh : hᵀ = h) : h.IsHermitian := by
  simpa [Matrix.IsHermitian] using hh

lemma con (f : ℝ → ℝ) (h : Matrix n n ℝ) : ContinuousOn f (spectrum ℝ h) :=
  h.finite_real_spectrum.continuousOn f

lemma diagz {h : Matrix n n ℝ} (hh : hᵀ = h) : ∃ (V : Matrix n n ℝ) (e : n → ℝ),
    Vᵀ * V = 1 ∧ V * Vᵀ = 1 ∧ h = V * diagonal e * Vᵀ ∧
    (∀ f : ℝ → ℝ, cfc f h = V * diagonal (fun k => f (e k)) * Vᵀ) ∧
    ∀ f, tf f h = ∑ k, f (e k) := by
  have H := herm hh
  --> H : h.IsHermitian
  have h1 : (H.eigenvectorUnitary : Matrix n n ℝ)ᵀ * H.eigenvectorUnitary = 1 :=
    H.eigenvectorUnitary.2.1
  have h3 : ∀ f : ℝ → ℝ, cfc f h = H.eigenvectorUnitary * diagonal (fun k => f (H.eigenvalues k)) *
      (H.eigenvectorUnitary : Matrix n n ℝ)ᵀ := fun f => H.cfc_eq f
  refine ⟨H.eigenvectorUnitary, H.eigenvalues, h1, H.eigenvectorUnitary.2.2, H.spectral_theorem, h3,
    fun f => ?_⟩
  --> f : ℝ → ℝ  ⊢ tf f h = ∑ k, f (H.eigenvalues k)
  rw [tf, h3, trace_mul_cycle, h1]; /-> ⊢ (1 * diagonal fun k => f (H.eigenvalues k)).trace = ∑ k, f (H.eigenvalues k) -/ simp

lemma fmul (f g : ℝ → ℝ) (h : Matrix n n ℝ) : cfc f h * cfc g h = cfc (fun x => f x * g x) h :=
  (cfc_mul f g h (con _ _) (con _ _)).symm

lemma fadd (f g : ℝ → ℝ) (h : Matrix n n ℝ) : cfc f h + cfc g h = cfc (fun x => f x + g x) h :=
  (cfc_add h f g (con _ _) (con _ _)).symm

lemma fsmul (c : ℝ) (f : ℝ → ℝ) (h : Matrix n n ℝ) : c • cfc f h = cfc (fun x => c * f x) h :=
  (cfc_const_mul c f h (con _ _)).symm

lemma fsymm (f : ℝ → ℝ) (h : Matrix n n ℝ) : (cfc f h)ᵀ = cfc f h := cfc_predicate f h

lemma fconst {h : Matrix n n ℝ} (hh : hᵀ = h) (c : ℝ) : cfc (fun _ : ℝ => c) h = c • 1 := by
  exact (cfc_const c h (herm hh).isSelfAdjoint).trans (Algebra.algebraMap_eq_smul_one _)

lemma fid {h : Matrix n n ℝ} (hh : hᵀ = h) : cfc (fun x : ℝ => x) h = h := cfc_id' ℝ h (herm hh)

lemma fquad {h : Matrix n n ℝ} (hh : hᵀ = h) (c : ℝ) :
    cfc (fun x : ℝ => c + x ^ 2) h = c • 1 + h * h := by
  simp only [sq]
  --> ⊢ cfc (fun x => c + x * x) h = c • 1 + h * h
  rw [← fadd, ← fmul, fconst hh, fid hh]

lemma fcomp {h : Matrix n n ℝ} (hh : hᵀ = h) (f g : ℝ → ℝ) :
    tf f (cfc g h) = tf (fun x => f (g x)) h := by
  rw [tf, tf, cfc_comp' f g h ((h.finite_real_spectrum.image g).continuousOn f) (con _ _) (herm hh).isSelfAdjoint]

lemma fpos {h : Matrix n n ℝ} (hh : hᵀ = h) {f : ℝ → ℝ} (hf : ∀ x, 0 < f x) :
    (cfc f h).PosDef ∧ Real.log (cfc f h).det = tf (fun x => Real.log (f x)) h := by
  obtain ⟨V, e, h1, h2, -, h3, h4⟩ := diagz hh
  --> V : Matrix n n ℝ;  e : n → ℝ;  h1 : Vᵀ * V = 1;  h2 : V * Vᵀ = 1
  --> h3 : ∀ (f : ℝ → ℝ), cfc f h = (V * diagonal fun k => f (e k)) * Vᵀ
  --> h4 : ∀ (f : ℝ → ℝ), tf f h = ∑ k, f (e k)
  rw [h3, h4]
  --> ⊢ ((V * diagonal fun k => f (e k)) * Vᵀ).PosDef ∧ Real.log ((V * diagonal fun k => f (e k)) * Vᵀ).det = ∑ k, Real.log (f (e k))
  constructor
  --> ⊢ ((V * diagonal fun k => f (e k)) * Vᵀ).PosDef
  · exact (PosDef.diagonal fun k => hf (e k)).mul_mul_conjTranspose_same (B := V)
      (vecMul_injective_of_isUnit (IsUnit.of_mul_eq_one _ h2))
  --> ⊢ Real.log ((V * diagonal fun k => f (e k)) * Vᵀ).det = ∑ k, Real.log (f (e k))
  · rw [det_mul_comm, ← mul_assoc, h1, one_mul, det_diagonal, Real.log_prod fun k _ => (hf _).ne']

lemma feig {h : Matrix n n ℝ} (hh : hᵀ = h) (f : ℝ → ℝ) {v : n → ℝ} {c : ℝ} (hv : h *ᵥ v = c • v) :
    cfc f h *ᵥ v = f c • v := by
  obtain ⟨V, e, h1, h2, h0, h3, -⟩ := diagz hh
  --> V : Matrix n n ℝ;  e : n → ℝ;  h1 : Vᵀ * V = 1;  h2 : V * Vᵀ = 1;  h0 : h = V * diagonal e * Vᵀ
  --> h3 : ∀ (f : ℝ → ℝ), cfc f h = (V * diagonal fun k => f (e k)) * Vᵀ
  have a : diagonal e *ᵥ (Vᵀ *ᵥ v) = c • (Vᵀ *ᵥ v) := by
    rw [← mulVec_smul, ← hv, h0]; /-> ⊢ diagonal e *ᵥ Vᵀ *ᵥ v = Vᵀ *ᵥ (V * diagonal e * Vᵀ) *ᵥ v -/ simp only [mulVec_mulVec, ← mul_assoc, h1, one_mul]
  have b : diagonal (fun k => f (e k)) *ᵥ (Vᵀ *ᵥ v) = f c • (Vᵀ *ᵥ v) := by
    ext k
    --> k : n  ⊢ ((diagonal fun k => f (e k)) *ᵥ Vᵀ *ᵥ v) k = (f c • Vᵀ *ᵥ v) k
    have := congrFun a k
    --> this : (diagonal e *ᵥ Vᵀ *ᵥ v) k = (c • Vᵀ *ᵥ v) k
    simp only [mulVec_diagonal, Pi.smul_apply, smul_eq_mul, mul_eq_mul_right_iff] at this ⊢
    --> this : e k = c ∨ (Vᵀ *ᵥ v) k = 0  ⊢ f (e k) = f c ∨ (Vᵀ *ᵥ v) k = 0
    exact this.imp (congrArg f) id
  rw [h3, ← mulVec_mulVec, ← mulVec_mulVec, b, mulVec_smul, mulVec_mulVec, h2, one_mulVec]

lemma orth_entry {O : Matrix n n ℝ} (h : O * Oᵀ = 1) (i j : n) : |O i j| ≤ 1 := by
  have := congrFun₂ h i i
  --> this : (O * Oᵀ) i i = 1 i i
  simp only [mul_apply, transpose_apply, one_apply_eq] at this
  --> this : ∑ j, O i j * O i j = 1
  rw [abs_le_one_iff_mul_self_le_one, ← this]
  --> ⊢ O i j * O i j ≤ ∑ j, O i j * O i j
  exact single_le_sum (f := fun j => O i j * O i j) (fun _ _ => mul_self_nonneg _) (mem_univ j)

lemma orth_mul {A B : Matrix n n ℝ} (a : A * Aᵀ = 1) (b : B * Bᵀ = 1) : A * B * (A * B)ᵀ = 1 := by
  rw [transpose_mul, mul_assoc, ← mul_assoc B, b, one_mul, a]

lemma abs_ge {h O : Matrix n n ℝ} (hh : hᵀ = h) (o : O * Oᵀ = 1) : (O * h).trace ≤ tf abs h := by
  obtain ⟨V, e, h1, h2, h0, -, h4⟩ := diagz hh
  --> V : Matrix n n ℝ;  e : n → ℝ;  h1 : Vᵀ * V = 1;  h2 : V * Vᵀ = 1;  h0 : h = V * diagonal e * Vᵀ
  --> h4 : ∀ (f : ℝ → ℝ), tf f h = ∑ k, f (e k)
  rw [h4, h0, ← mul_assoc, trace_mul_cycle, ← mul_assoc]
  --> ⊢ (Vᵀ * O * V * diagonal e).trace ≤ ∑ k, |e k|
  refine sum_le_sum fun k _ => ?_
  --> k : n;  x✝ : k ∈ univ  ⊢ (Vᵀ * O * V * diagonal e).diag k ≤ |e k|
  have := orth_entry (orth_mul (orth_mul (A := Vᵀ) h1 o) h2) k k
  --> this : |(Vᵀ * O * V) k k| ≤ 1
  rw [diag_apply, mul_diagonal]
  --> ⊢ (Vᵀ * O * V) k k * e k ≤ |e k|
  refine (le_abs_self _).trans ?_
  --> ⊢ |(Vᵀ * O * V) k k * e k| ≤ |e k|
  rw [abs_mul]; /-> ⊢ |(Vᵀ * O * V) k k| * |e k| ≤ |e k| -/ exact mul_le_of_le_one_left (abs_nonneg _) this

lemma abs_att {h : Matrix n n ℝ} (hh : hᵀ = h) :
    ∃ O : Matrix n n ℝ, O * Oᵀ = 1 ∧ (O * h).trace = tf abs h := by
  refine ⟨cfc (fun x : ℝ => if 0 ≤ x then 1 else -1) h, ?_, ?_⟩
  --> ⊢ cfc (fun x => if 0 ≤ x then 1 else -1) h * (cfc (fun x => if 0 ≤ x then 1 else -1) h)ᵀ = 1
  · rw [fsymm, fmul, ← one_smul ℝ (1 : Matrix n n ℝ), ← fconst hh]
    --> ⊢ cfc (fun x => (if 0 ≤ x then 1 else -1) * if 0 ≤ x then 1 else -1) h = cfc (fun x => 1) h
    congr 1; ext x; /-> x : ℝ  ⊢ ((if 0 ≤ x then 1 else -1) * if 0 ≤ x then 1 else -1) = 1 -/ split_ifs <;> simp
  --> ⊢ (cfc (fun x => if 0 ≤ x then 1 else -1) h * h).trace = tf abs h
  · nth_rw 2 [← fid hh]
    --> ⊢ (cfc (fun x => if 0 ≤ x then 1 else -1) h * cfc (fun x => x) h).trace = tf abs h
    rw [fmul, tf]; congr 2; ext x; /-> x : ℝ  ⊢ (if 0 ≤ x then 1 else -1) * x = |x| -/ split_ifs <;> grind

/-- Conjugating by signs changes `tr |h|` by at most the sum of the entries that don't match. -/
lemma abs_gauge {h g : Matrix n n ℝ} (hh : hᵀ = h) (hg : gᵀ = g) (σ : n → ℝ)
    (hσ : ∀ i, σ i * σ i = 1) : tf abs h ≤ tf abs g + ∑ i, ∑ j, |h i j - σ i * g i j * σ j| := by
  obtain ⟨O, o, e⟩ := abs_att hh
  --> O : Matrix n n ℝ;  o : O * Oᵀ = 1;  e : (O * h).trace = tf abs h
  have d : diagonal σ * (diagonal σ)ᵀ = 1 := by simp [hσ]
  grw [← e, ← abs_ge hg (orth_mul (orth_mul d o) d)]
  --> ⊢ (O * h).trace ≤ (diagonal σ * O * diagonal σ * g).trace + ∑ i, ∑ j, |h i j - σ i * g i j * σ j|
  rw [trace_mul_comm, trace_mul_comm _ g]
  --> ⊢ (h * O).trace ≤ (g * (diagonal σ * O * diagonal σ)).trace + ∑ i, ∑ j, |h i j - σ i * g i j * σ j|
  simp only [trace, diag_apply, mul_apply (M := h), mul_apply (M := g), ← sum_add_distrib,
    mul_diagonal, diagonal_mul]
  --> ⊢ ∑ i, ∑ j, h i j * O j i ≤ ∑ x, ∑ x_1, (g x x_1 * (σ x_1 * O x_1 x * σ x) + |h x x_1 - σ x * g x x_1 * σ x_1|)
  refine sum_le_sum fun i _ => sum_le_sum fun j _ => ?_
  --> i : n;  x✝¹ : i ∈ univ;  j : n;  x✝ : j ∈ univ
  --> ⊢ h i j * O j i ≤ g i j * (σ j * O j i * σ i) + |h i j - σ i * g i j * σ j|
  have a := le_abs_self (O j i * (h i j - σ i * g i j * σ j))
  --> a : O j i * (h i j - σ i * g i j * σ j) ≤ |O j i * (h i j - σ i * g i j * σ j)|
  grw [abs_mul, orth_entry o] at a
  --> a : O j i * (h i j - σ i * g i j * σ j) ≤ 1 * |h i j - σ i * g i j * σ j|
  linarith

lemma pd_factor {P : Matrix n n ℝ} (p : P.PosDef) : ∃ B : Matrix n n ℝ, IsUnit B ∧ P = Bᵀ * B := by
  open scoped MatrixOrder in
  exact CStarAlgebra.isStrictlyPositive_iff_eq_star_mul_self.mp p.isStrictlyPositive

/-- The tangent inequality for `log det`. -/
lemma logdet_le {P Q : Matrix n n ℝ} (p : P.PosDef) (q : Q.PosDef) :
    Real.log P.det + Real.log Q.det ≤ (P * Q).trace - Fintype.card n := by
  rw [← Real.log_mul p.det_pos.ne' q.det_pos.ne']
  --> ⊢ Real.log (P.det * Q.det) ≤ (P * Q).trace - ↑(Fintype.card n)
  obtain ⟨B, b, rfl⟩ := pd_factor p
  --> B : Matrix n n ℝ;  b : IsUnit B;  p : (Bᵀ * B).PosDef
  --> ⊢ Real.log ((Bᵀ * B).det * Q.det) ≤ (Bᵀ * B * Q).trace - ↑(Fintype.card n)
  have r : (B * Q * Bᵀ).PosDef := q.mul_mul_conjTranspose_same (vecMul_injective_of_isUnit b)
  have a : (Bᵀ * B).det * Q.det = (B * Q * Bᵀ).det := by simp only [det_mul]; /-> ⊢ Bᵀ.det * B.det * Q.det = B.det * Q.det * Bᵀ.det -/ ring
  rw [a, ← trace_mul_cycle, r.1.det_eq_prod_eigenvalues, r.1.trace_eq_sum_eigenvalues]
  --> ⊢ Real.log (∏ i, ↑(⋯.eigenvalues i)) ≤ ∑ i, ↑(⋯.eigenvalues i) - ↑(Fintype.card n)
  simp only [RCLike.ofReal_real_eq_id, id]
  --> ⊢ Real.log (∏ x, ⋯.eigenvalues x) ≤ ∑ x, ⋯.eigenvalues x - ↑(Fintype.card n)
  rw [Real.log_prod fun k _ => (r.eigenvalues_pos k).ne']
  --> ⊢ ∑ i, Real.log (⋯.eigenvalues i) ≤ ∑ x, ⋯.eigenvalues x - ↑(Fintype.card n)
  refine (sum_le_sum fun k _ => Real.log_le_sub_one_of_pos (r.eigenvalues_pos k)).trans ?_
  --> ⊢ ∑ i, (⋯.eigenvalues i - 1) ≤ ∑ x, ⋯.eigenvalues x - ↑(Fintype.card n)
  simp
end
end FK

/-! ## Free fermions: the least energy is the sum of the negative levels -/
namespace FK
section
open Matrix Finset
variable {L : ℕ}

noncomputable def sg (s : Finset (Site L)) (x : Site L) : ℝ :=
  (-1) ^ (s.filter fun y => y < x).card

lemma sg_insert {s : Finset (Site L)} {y : Site L} (h : y ∉ s) (x : Site L) :
    sg (insert y s) x = if y < x then -sg s x else sg s x := by
  unfold sg
  --> ⊢ (-1) ^ #({y ∈ insert y s | y < x}) = if y < x then -(-1) ^ #({y ∈ s | y < x}) else (-1) ^ #({y ∈ s | y < x})
  rw [filter_insert]
  --> ⊢ (-1) ^ #(if y < x then insert y ({y ∈ s | y < x}) else {y ∈ s | y < x}) = …
  split_ifs
  --> h✝ : y < x  ⊢ (-1) ^ #(insert y ({y ∈ s | y < x})) = -(-1) ^ #({y ∈ s | y < x})
  · rw [card_insert_of_notMem (by simp [h])]; /-> ⊢ (-1) ^ (#({y ∈ s | y < x}) + 1) = -(-1) ^ #({y ∈ s | y < x}) -/ ring
  --> h✝ : ¬y < x  ⊢ (-1) ^ #({y ∈ s | y < x}) = (-1) ^ #({y ∈ s | y < x})
  · rfl

lemma sg_erase {s : Finset (Site L)} {y : Site L} (h : y ∈ s) (x : Site L) :
    sg (s.erase y) x = if y < x then -sg s x else sg s x := by
  have := sg_insert (notMem_erase y s) x
  --> this : sg (insert y (s.erase y)) x = if y < x then -sg (s.erase y) x else sg (s.erase y) x
  rw [insert_erase h] at this
  --> this : sg s x = if y < x then -sg (s.erase y) x else sg (s.erase y) x
  grind

lemma sg_sq (s : Finset (Site L)) (x : Site L) : sg s x * sg s x = 1 := by
  simp [sg, ← mul_pow]

lemma ann_apply (x : Site L) (s t) :
    annihilate x s t = if x ∉ s ∧ t = insert x s then sg s x else 0 := rfl

lemma ann_mul (x : Site L) (M : Operator L) (s t) :
    (annihilate x * M) s t = if x ∈ s then 0 else sg s x * M (insert x s) t := by
  by_cases h : x ∈ s <;> simp [mul_apply, ann_apply, h]

lemma cre_mul (x : Site L) (M : Operator L) (s t) :
    ((annihilate x)ᵀ * M) s t = if x ∈ s then sg s x * M (s.erase x) t else 0 := by
  have e : ∀ r, (x ∉ r ∧ s = insert x r) ↔ (x ∈ s ∧ r = s.erase x) := by grind
  by_cases h : x ∈ s <;> simp [mul_apply, ann_apply, e, h, sg_erase]

lemma car0 (x y : Site L) : annihilate x * annihilate y + annihilate y * annihilate x = 0 := by
  suffices ∀ M : Operator L, annihilate x * (annihilate y * M) + annihilate y * (annihilate x * M) = 0 by
    --> this : ∀ (M : Operator L), annihilate x * (annihilate y * M) + annihilate y * (annihilate x * M) = 0
    simpa using this 1
  intro M
  --> M : Operator L
  ext s t
  --> s t : Finset (Site L)
  --> ⊢ (annihilate x * (annihilate y * M) + annihilate y * (annihilate x * M)) s t = 0 s t
  simp only [Matrix.add_apply, ann_mul, Matrix.zero_apply]
  --> ⊢ ((if x ∈ s then 0 else sg s x * if y ∈ insert x s then 0 else sg (insert x s) y * M (insert y (insert x s)) t) + if y ∈ s then 0 else sg s y * if x ∈ insert y s then 0 else sg (insert y s) x * M (insert x (insert y s)) t) = 0
  by_cases a : x ∈ s <;> by_cases b : y ∈ s <;> simp [a, b, sg_insert]
  --> a : x ∉ s;  b : y ∉ s
  --> ⊢ ((if y = x then 0 else if x < y then -(sg s x * (sg s y * M (insert y (insert x s)) t)) else sg s x * (sg s y * M (insert y (insert x s)) t)) + if x = y then 0 else if y < x then -(sg s y * (sg s x * M (insert x (insert y s)) t)) else sg s y * (sg s x * M (insert x (insert y s)) t)) = 0
  rw [insert_comm]
  --> ⊢ ((if y = x then 0 else if x < y then -(sg s x * (sg s y * M (insert x (insert y s)) t)) else sg s x * (sg s y * M (insert x (insert y s)) t)) + …) = 0
  rcases lt_trichotomy x y with h | h | h
  --> h : x < y
  · simp [h, h.ne, h.ne', h.not_gt]; /-> ⊢ -(sg s x * (sg s y * M (insert x (insert y s)) t)) + sg s y * (sg s x * M (insert x (insert y s)) t) = 0 -/ ring
  --> h : x = y
  · simp [h]
  --> h : y < x
  · simp [h, h.ne, h.ne', h.not_gt]; /-> ⊢ sg s x * (sg s y * M (insert x (insert y s)) t) + -(sg s y * (sg s x * M (insert x (insert y s)) t)) = 0 -/ ring

lemma car1 (x y : Site L) : annihilate x * (annihilate y)ᵀ + (annihilate y)ᵀ * annihilate x =
    if x = y then 1 else 0 := by
  suffices ∀ M : Operator L, annihilate x * ((annihilate y)ᵀ * M) + (annihilate y)ᵀ * (annihilate x * M) =
      if x = y then M else 0 by simpa using this 1
  intro M
  --> M : Operator L
  ext s t
  --> s t : Finset (Site L)  ⊢ (… + …) s t = (if x = y then M else 0) s t
  simp only [Matrix.add_apply, ann_mul, cre_mul]
  --> ⊢ ((if x ∈ s then 0 else sg s x * if y ∈ insert x s then sg (insert x s) y * M ((insert x s).erase y) t else 0) + if y ∈ s then sg s y * if x ∈ s.erase y then 0 else sg (s.erase y) x * M (insert x (s.erase y)) t else 0) = (if x = y then M else 0) s t
  by_cases h : x = y
  --> h : x = y
  · subst h
    --> ⊢ ((if x ∈ s then 0 else sg s x * if x ∈ insert x s then sg (insert x s) x * M ((insert x s).erase x) t else 0) + if x ∈ s then sg s x * if x ∈ s.erase x then 0 else sg (s.erase x) x * M (insert x (s.erase x)) t else 0) = (if x = x then M else 0) s t
    by_cases a : x ∈ s <;> simp [a, sg_insert, sg_erase, ← mul_assoc, sg_sq]
  --> h : ¬x = y
  by_cases a : x ∈ s <;> by_cases b : y ∈ s <;> simp [a, b, sg_insert, sg_erase, h, Ne.symm h]
  --> a : x ∉ s;  b : y ∈ s
  --> ⊢ ((if x < y then -(sg s x * (sg s y * M ((insert x s).erase y) t)) else sg s x * (sg s y * M ((insert x s).erase y) t)) + if y < x then -(sg s y * (sg s x * M (insert x (s.erase y)) t)) else sg s y * (sg s x * M (insert x (s.erase y)) t)) = 0
  rw [erase_insert_of_ne h]
  --> ⊢ ((if x < y then -(sg s x * (sg s y * M (insert x (s.erase y)) t)) else sg s x * (sg s y * M (insert x (s.erase y)) t)) + …) = 0
  rcases lt_or_gt_of_ne h with h | h <;> simp [h, h.not_gt] <;> ring

noncomputable def mode (v : Site L → ℝ) : Operator L := ∑ x, v x • annihilate x

lemma mode0 (v w : Site L → ℝ) : mode v * mode w + mode w * mode v = 0 := by
  simp only [mode, sum_mul_sum]
  --> ⊢ ∑ i, ∑ j, v i • annihilate i * w j • annihilate j + ∑ i, ∑ j, w i • annihilate i * v j • annihilate j = 0
  rw [sum_comm]
  --> ⊢ ∑ y, ∑ x, v x • annihilate x * w y • annihilate y + ∑ i, ∑ j, w i • annihilate i * v j • annihilate j = 0
  simp only [← sum_add_distrib, smul_mul_smul, mul_comm (w _), ← smul_add, car0, smul_zero,
    sum_const_zero]

lemma mode1 (v w : Site L → ℝ) :
    mode v * (mode w)ᵀ + (mode w)ᵀ * mode v = (∑ x, v x * w x) • 1 := by
  simp only [mode, transpose_sum, transpose_smul, sum_mul_sum]
  --> ⊢ ∑ i, ∑ j, v i • annihilate i * w j • (annihilate j)ᵀ + ∑ i, ∑ j, w i • (annihilate i)ᵀ * v j • annihilate j = (∑ x, v x * w x) • 1
  rw [sum_comm]
  --> ⊢ ∑ y, ∑ x, v x • annihilate x * w y • (annihilate y)ᵀ + … = (∑ x, v x * w x) • 1
  simp only [← sum_add_distrib, smul_mul_smul, mul_comm (w _), ← smul_add, car1]
  --> ⊢ (∑ x, ∑ x_1, (v x_1 * w x) • if x_1 = x then 1 else 0) = (∑ x, v x * w x) • 1
  simp [sum_smul]

noncomputable def quad (h : Matrix (Site L) (Site L) ℝ) : Operator L :=
  ∑ x, ∑ y, h x y • ((annihilate x)ᵀ * annihilate y)

lemma mean_sq (A : Operator L) (ψ) : mean (Aᵀ * A) ψ = ∑ s, (A *ᵥ ψ) s ^ 2 := by
  rw [mean, ← mulVec_mulVec, dotProduct_mulVec, vecMul_transpose]; /-> ⊢ A *ᵥ ψ ⬝ᵥ A *ᵥ ψ = ∑ s, (A *ᵥ ψ) s ^ 2 -/ simp [dotProduct, sq]

lemma mean_add (A B : Operator L) (ψ) : mean (A + B) ψ = mean A ψ + mean B ψ := by
  simp [mean, add_mulVec]

lemma mean_const (c : ℝ) {ψ} (h : IsState ψ) : mean (c • 1 : Operator L) ψ = c := by
  have : ψ ⬝ᵥ ψ = 1 := by simpa [IsState, dotProduct, sq] using h
  simp [mean, smul_mulVec, this]

lemma null_vec (b : Site L → Operator L) (h : ∀ k l, b k * b l + b l * b k = 0) :
    ∃ ψ, IsState ψ ∧ ∀ k, b k *ᵥ ψ = 0 := by
  have : ∀ K : Finset (Site L), ∃ ψ, ψ ≠ 0 ∧ ∀ k ∈ K, b k *ᵥ ψ = 0 := by
    intro K
    --> K : Finset (Site L)
    induction K using Finset.induction_on with
    --> ⊢ ∃ ψ, ψ ≠ 0 ∧ ∀ k ∈ ∅, b k *ᵥ ψ = 0
    | empty => exact ⟨1, one_ne_zero, by simp⟩
    | insert l K _ ih =>
      --> l : Site L;  a✝ : l ∉ K;  ih : ∃ ψ, ψ ≠ 0 ∧ ∀ k ∈ K, b k *ᵥ ψ = 0
      --> ⊢ ∃ ψ, ψ ≠ 0 ∧ ∀ k ∈ insert l K, b k *ᵥ ψ = 0
      obtain ⟨ψ, p, q⟩ := ih
      --> ψ : Finset (Site L) → ℝ;  p : ψ ≠ 0;  q : ∀ k ∈ K, b k *ᵥ ψ = 0
      by_cases z : b l *ᵥ ψ = 0
      --> z : b l *ᵥ ψ = 0
      · exact ⟨ψ, p, (forall_mem_insert _ _ _).2 ⟨z, q⟩⟩
      --> z : ¬b l *ᵥ ψ = 0
      have e : ∀ k, b k *ᵥ b l *ᵥ ψ + b l *ᵥ b k *ᵥ ψ = 0 := fun k => by
        --> k : Site L  ⊢ b k *ᵥ b l *ᵥ ψ + b l *ᵥ b k *ᵥ ψ = 0
        rw [mulVec_mulVec, mulVec_mulVec, ← add_mulVec, h, zero_mulVec]
      refine ⟨_, z, (forall_mem_insert _ _ _).2 ⟨?_, fun k hk => ?_⟩⟩
      --> ⊢ b l *ᵥ b l *ᵥ ψ = 0
      · ext s; /-> s : Finset (Site L)  ⊢ (b l *ᵥ b l *ᵥ ψ) s = 0 s -/ exact add_self_eq_zero.1 (congrFun (e l) s)
      --> k : Site L;  hk : k ∈ K  ⊢ b k *ᵥ b l *ᵥ ψ = 0
      · simpa only [q k hk, mulVec_zero, add_zero] using e k
  obtain ⟨ψ, p, q⟩ := this univ
  --> ψ : Finset (Site L) → ℝ;  p : ψ ≠ 0;  q : ∀ k ∈ univ, b k *ᵥ ψ = 0
  obtain ⟨s, hs⟩ := Function.ne_iff.1 p
  --> s : Finset (Site L);  hs : ψ s ≠ 0 s
  have r : 0 < ∑ s, ψ s ^ 2 := sum_pos' (fun _ _ => sq_nonneg _) ⟨s, mem_univ _, sq_pos_iff.2 hs⟩
  refine ⟨(√(∑ s, ψ s ^ 2))⁻¹ • ψ, ?_, fun k => by rw [mulVec_smul, q k (mem_univ _), smul_zero]⟩
  --> ⊢ IsState ((√(∑ s, ψ s ^ 2))⁻¹ • ψ)
  simp only [IsState, Pi.smul_apply, smul_eq_mul, mul_pow, ← mul_sum, inv_pow, Real.sq_sqrt r.le]
  --> ⊢ (∑ s, ψ s ^ 2)⁻¹ * ∑ i, ψ i ^ 2 = 1
  exact inv_mul_cancel₀ r.ne'

theorem fermi {h : Matrix (Site L) (Site L) ℝ} (hh : hᵀ = h) :
    (∀ ψ, IsState ψ → (h.trace - tf abs h) / 2 ≤ mean (quad h) ψ) ∧
    ∃ ψ, IsState ψ ∧ (h.trace - tf abs h) / 2 = mean (quad h) ψ := by
  obtain ⟨V, e, h1, h2, h0, -, h4⟩ := diagz hh
  --> V : Matrix (Site L) (Site L) ℝ;  e : Site L → ℝ;  h1 : Vᵀ * V = 1;  h2 : V * Vᵀ = 1
  --> h0 : h = V * diagonal e * Vᵀ;  h4 : ∀ (f : ℝ → ℝ), tf f h = ∑ k, f (e k)
  let b k := mode fun x => V x k
  have c k l : b k * (b l)ᵀ + (b l)ᵀ * b k = (if k = l then 1 else 0 : ℝ) • 1 := by
    rw [mode1]; congr 1; /-> ⊢ ∑ x, V x k * V x l = if k = l then 1 else 0 -/ exact congrFun₂ h1 k l
  have q : quad h = ∑ k, e k • ((b k)ᵀ * b k) := by
    simp only [quad, b, mode, transpose_sum, transpose_smul, sum_mul_sum, smul_sum]
    --> ⊢ ∑ x, ∑ y, h x y • ((annihilate x)ᵀ * annihilate y) = ∑ x, ∑ x_1, ∑ x_2, e x • (V x_1 x • (annihilate x_1)ᵀ * V x_2 x • annihilate x_2)
    symm; rw [sum_comm]; refine sum_congr rfl fun x _ => ?_
    --> x : Site L;  x✝ : x ∈ univ
    --> ⊢ ∑ x_1, ∑ x_2, e x_1 • (V x x_1 • (annihilate x)ᵀ * V x_2 x_1 • annihilate x_2) = …
    rw [sum_comm]; refine sum_congr rfl fun y _ => ?_
    --> y : Site L;  x✝ : y ∈ univ
    --> ⊢ ∑ x_1, e x_1 • (V x x_1 • (annihilate x)ᵀ * V y x_1 • annihilate y) = h x y • ((annihilate x)ᵀ * annihilate y)
    rw [h0, mul_apply, sum_smul]; refine sum_congr rfl fun k _ => ?_
    --> k : Site L;  x✝ : k ∈ univ
    --> ⊢ e k • (V x k • (annihilate x)ᵀ * V y k • annihilate y) = ((V * diagonal e) x k * Vᵀ k y) • ((annihilate x)ᵀ * annihilate y)
    rw [smul_mul_smul, smul_smul, mul_diagonal, transpose_apply]; congr 1; /-> ⊢ e k * (V x k * V y k) = V x k * e k * V y k -/ ring
  have m ψ : mean (quad h) ψ = ∑ k, e k * ∑ s, (b k *ᵥ ψ) s ^ 2 := by
    simp only [← mean_sq]
    --> ⊢ mean (quad h) ψ = ∑ x, e x * mean ((b x)ᵀ * b x) ψ
    simp only [q, mean, sum_mulVec, dotProduct_sum, smul_mulVec, dotProduct_smul, smul_eq_mul]
  have o k ψ (p : IsState ψ) : ∑ s, ((b k)ᵀ *ᵥ ψ) s ^ 2 + ∑ s, (b k *ᵥ ψ) s ^ 2 = 1 := by
    rw [← mean_sq, ← mean_sq, ← mean_add, transpose_transpose, c, mean_const _ p, if_pos rfl]
  have t : (h.trace - tf abs h) / 2 = ∑ k, (e k - |e k|) / 2 := by
    rw [← sum_div, sum_sub_distrib, h4, ← h4 fun x => x, tf, fid hh]
  simp only [t, m]
  --> ⊢ (∀ (ψ : Finset (Site L) → ℝ), IsState ψ → ∑ k, (e k - |e k|) / 2 ≤ ∑ k, e k * ∑ s, (b k *ᵥ ψ) s ^ 2) ∧ ∃ ψ, IsState ψ ∧ ∑ k, (e k - |e k|) / 2 = ∑ k, e k * ∑ s, (b k *ᵥ ψ) s ^ 2
  constructor
  --> ⊢ ∀ (ψ : Finset (Site L) → ℝ), IsState ψ → ∑ k, (e k - |e k|) / 2 ≤ ∑ k, e k * ∑ s, (b k *ᵥ ψ) s ^ 2
  · refine fun ψ p => sum_le_sum fun k _ => ?_
    --> ψ : Finset (Site L) → ℝ;  p : IsState ψ;  k : Site L;  x✝ : k ∈ univ
    --> ⊢ (e k - |e k|) / 2 ≤ e k * ∑ s, (b k *ᵥ ψ) s ^ 2
    have := o k ψ p
    --> this : ∑ s, ((b k)ᵀ *ᵥ ψ) s ^ 2 + ∑ s, (b k *ᵥ ψ) s ^ 2 = 1
    have : 0 ≤ ∑ s, ((b k)ᵀ *ᵥ ψ) s ^ 2 := by positivity
    have : 0 ≤ ∑ s, (b k *ᵥ ψ) s ^ 2 := by positivity
    rcases abs_cases (e k) with ⟨a, _⟩ | ⟨a, _⟩ <;> nlinarith
  --> ⊢ ∃ ψ, IsState ψ ∧ ∑ k, (e k - |e k|) / 2 = ∑ k, e k * ∑ s, (b k *ᵥ ψ) s ^ 2
  obtain ⟨ψ, p, z⟩ := null_vec (fun k => if 0 ≤ e k then b k else (b k)ᵀ) (by
    --> ⊢ ∀ (k l : Site L), (((if 0 ≤ e k then b k else (b k)ᵀ) * if 0 ≤ e l then b l else (b l)ᵀ) + (if 0 ≤ e l then b l else (b l)ᵀ) * if 0 ≤ e k then b k else (b k)ᵀ) = 0
    intro k l
    --> k l : Site L
    split_ifs
    --> h✝¹ : 0 ≤ e k;  h✝ : 0 ≤ e l  ⊢ b k * b l + b l * b k = 0
    · exact mode0 _ _
    --> h✝¹ : 0 ≤ e k;  h✝ : ¬0 ≤ e l  ⊢ b k * (b l)ᵀ + (b l)ᵀ * b k = 0
    · rw [c, if_neg (by grind), zero_smul]
    --> h✝¹ : ¬0 ≤ e k;  h✝ : 0 ≤ e l  ⊢ (b k)ᵀ * b l + b l * (b k)ᵀ = 0
    · rw [add_comm, c, if_neg (by grind), zero_smul]
    --> h✝¹ : ¬0 ≤ e k;  h✝ : ¬0 ≤ e l  ⊢ (b k)ᵀ * (b l)ᵀ + (b l)ᵀ * (b k)ᵀ = 0
    · rw [← transpose_mul, ← transpose_mul, ← transpose_add, mode0, transpose_zero])
  --> ψ : Finset (Site L) → ℝ;  p : IsState ψ
  --> z : ∀ (k : Site L), (if 0 ≤ e k then b k else (b k)ᵀ) *ᵥ ψ = 0
  refine ⟨ψ, p, sum_congr rfl fun k _ => ?_⟩
  --> k : Site L;  x✝ : k ∈ univ  ⊢ (e k - |e k|) / 2 = e k * ∑ s, (b k *ᵥ ψ) s ^ 2
  have o := o k ψ p
  --> o : ∑ s, ((b k)ᵀ *ᵥ ψ) s ^ 2 + ∑ s, (b k *ᵥ ψ) s ^ 2 = 1
  have z := z k
  --> z : (if 0 ≤ e k then b k else (b k)ᵀ) *ᵥ ψ = 0
  split_ifs at z with a
  --> a : 0 ≤ e k;  z : b k *ᵥ ψ = 0
  · simp [z, abs_of_nonneg a]
  --> a : ¬0 ≤ e k;  z : (b k)ᵀ *ᵥ ψ = 0
  · simp [z] at o
    --> o : ∑ s, (b k *ᵥ ψ) s ^ 2 = 1
    rw [o, abs_of_neg (not_le.1 a)]; /-> ⊢ (e k - -e k) / 2 = e k * 1 -/ ring
end
end FK

/-! ## The periodic lattice and its limit -/
namespace FK
section
open Matrix Finset Real Filter Topology
variable {L : ℕ} [NeZero L]

noncomputable def sh (d : Site L) : Matrix (Site L) (Site L) ℝ :=
  .of fun x y => if y = x + d then 1 else 0

/-- The adjacency matrix. -/
noncomputable def adj (L : ℕ) [NeZero L] : Matrix (Site L) (Site L) ℝ :=
  sh (toLex (1, 0)) + (sh (toLex (1, 0)))ᵀ + (sh (toLex (0, 1)) + (sh (toLex (0, 1)))ᵀ)

lemma adj_symm : (adj L)ᵀ = adj L := by
  simp only [adj, transpose_add, transpose_transpose]; /-> ⊢ (sh (toLex (1, 0)))ᵀ + sh (toLex (1, 0)) + ((sh (toLex (0, 1)))ᵀ + sh (toLex (0, 1))) = sh (toLex (1, 0)) + (sh (toLex (1, 0)))ᵀ + (sh (toLex (0, 1)) + (sh (toLex (0, 1)))ᵀ) -/ abel

noncomputable def spin (ions : Finset (Site L)) (x : Site L) : ℝ := if x ∈ ions then 1 else -1

lemma spin_pm (ions : Finset (Site L)) (x) : spin ions x = 1 ∨ spin ions x = -1 := by
  unfold spin; /-> ⊢ (if x ∈ ions then 1 else -1) = 1 ∨ (if x ∈ ions then 1 else -1) = -1 -/ split_ifs <;> simp

/-- The one-electron Hamiltonian. -/
noncomputable def ham (u : ℝ) (s : Site L → ℝ) := u • diagonal s - adj L

lemma ham_symm (u : ℝ) (s : Site L → ℝ) : (ham u s)ᵀ = ham u s := by simp [ham, adj_symm]

lemma site_card : (Fintype.card (Site L) : ℝ) = L ^ 2 := by simp [sq]

lemma site_sum (f : Site L → ℝ) : ∑ x, f x = ∑ a, ∑ b, f (toLex (a, b)) := by
  rw [← Fintype.sum_prod_type']; /-> ⊢ ∑ x, f x = ∑ x, f (toLex (x.1, x.2)) -/ rfl

lemma ham_eq (ions : Finset (Site L)) : hamiltonian ions = quad (ham (repulsion / 2) (spin ions)) +
    (-(repulsion / 2 + ionPotential) / 2 * ∑ x, spin ions x) • 1 := by
  have a (A B : Matrix (Site L) (Site L) ℝ) : quad (A + B) = quad A + quad B := by
    simp [quad, add_smul, sum_add_distrib]
  have b (A B : Matrix (Site L) (Site L) ℝ) : quad (A - B) = quad A - quad B := by
    simp [quad, sub_smul]
  have c (d : Site L) : quad (sh d + (sh d)ᵀ) = ∑ x, hop x (x + d) := by
    rw [a, add_comm, quad, sum_comm]; /-> ⊢ ∑ y, ∑ x, (sh d)ᵀ x y • ((annihilate x)ᵀ * annihilate y) + quad (sh d) = ∑ x, hop x (x + d) -/ simp [quad, sh, hop, sum_add_distrib]
  have d (u : ℝ) : quad (u • diagonal (spin ions)) = ∑ x, (u * spin ions x) • number x := by
    simp [quad, diagonal_apply, number]
  rw [ham, b, adj, a, c, c, d, mul_sum, sum_smul, ← sum_add_distrib, ← sum_sub_distrib,
    ← sum_add_distrib]
  --> ⊢ hamiltonian ions = ∑ x, ((repulsion / 2 * spin ions x) • number x - (hop x (x + toLex (1, 0)) + hop x (x + toLex (0, 1))) + (-(repulsion / 2 + ionPotential) / 2 * spin ions x) • 1)
  refine sum_congr rfl fun x _ => ?_
  --> x : Site L;  x✝ : x ∈ univ
  --> ⊢ -hop x (x + toLex (1, 0)) - hop x (x + toLex (0, 1)) + (if x ∈ ions then 1 / 2 else -1 / 2) • (repulsion • number x - (repulsion / 2 + ionPotential) • 1) = … + …
  unfold spin
  --> ⊢ … = (repulsion / 2 * if x ∈ ions then 1 else -1) • number x - … + (-(repulsion / 2 + ionPotential) / 2 * if x ∈ ions then 1 else -1) • 1
  split_ifs <;> module

/-- Minus twice the least energy for the ions `s`. -/
noncomputable def gain (u μ : ℝ) (s : Site L → ℝ) := tf abs (ham u s) + μ * ∑ x, s x

theorem ground (l : 2 ≤ L) (ions : Finset (Site L)) :
    (∀ ψ, IsState ψ → -gain (repulsion / 2) ionPotential (spin ions) / 2 ≤ mean (hamiltonian ions) ψ) ∧
    ∃ ψ, IsState ψ ∧ -gain (repulsion / 2) ionPotential (spin ions) / 2 = mean (hamiltonian ions) ψ := by
  have t : (ham (repulsion / 2) (spin ions)).trace = repulsion / 2 * ∑ x, spin ions x := by
    have : L ≠ 1 := by omega
    simp [ham, trace, adj, sh, this, mul_sum]
  obtain ⟨a, ψ, p, b⟩ := fermi (ham_symm (repulsion / 2) (spin ions))
  --> a : ∀ (ψ : Finset (Site L) → ℝ), IsState ψ → ((ham (repulsion / 2) (spin ions)).trace - tf abs (ham (repulsion / 2) (spin ions))) / 2 ≤ mean (quad (ham (repulsion / 2) (spin ions))) ψ
  --> ψ : Finset (Site L) → ℝ;  p : IsState ψ
  --> b : ((ham (repulsion / 2) (spin ions)).trace - tf abs (ham (repulsion / 2) (spin ions))) / 2 = mean (quad (ham (repulsion / 2) (spin ions))) ψ
  rw [t] at a b
  --> a : ∀ (ψ : Finset (Site L) → ℝ), IsState ψ → (repulsion / 2 * ∑ x, spin ions x - …) / 2 ≤ …
  --> b : (repulsion / 2 * ∑ x, spin ions x - …) / 2 = …
  refine ⟨fun ψ p => ?_, ψ, p, ?_⟩ <;> rw [ham_eq, mean_add, mean_const _ p, gain] <;> linarith [a ψ p]

noncomputable def cs (a : ℕ) (x : Fin L) : ℝ := cos (2 * π * (a / L) * x.val)

lemma cs_mod (a n : ℕ) : cos (2 * π * (a / L) * (n % L : ℕ)) = cos (2 * π * (a / L) * n) := by
  have : (L : ℝ) ≠ 0 := NeZero.ne _
  rw [← cos_add_nat_mul_two_pi _ (a * (n / L))]
  --> ⊢ cos (2 * π * (↑a / ↑L) * ↑(n % L) + ↑(a * (n / L)) * (2 * π)) = cos (2 * π * (↑a / ↑L) * ↑n)
  conv_rhs => rw [← Nat.mod_add_div n L]
  --> ⊢ … = cos (2 * π * (↑a / ↑L) * ↑(n % L + L * (n / L)))
  congr 1; push_cast; /-> ⊢ 2 * π * (↑a / ↑L) * ↑(n % L) + ↑a * ↑(n / L) * (2 * π) = 2 * π * (↑a / ↑L) * (↑(n % L) + ↑L * ↑(n / L)) -/ field_simp

lemma cs_rec (a : ℕ) (x : Fin L) : cs a (x + 1) + cs a (x - 1) = 2 * cos (2 * π * (a / L)) * cs a x := by
  obtain ⟨y, rfl⟩ : ∃ y, x = y + 1 := ⟨x - 1, by simp⟩
  --> ⊢ cs a (y + 1 + 1) + cs a (y + 1 - 1) = 2 * cos (2 * π * (↑a / ↑L)) * cs a (y + 1)
  simp only [add_sub_cancel_right, cs, Fin.val_add, Fin.val_one', Nat.add_mod_mod, Nat.mod_add_mod, cs_mod]
  --> ⊢ cos (2 * π * (↑a / ↑L) * ↑(↑y + 1 + 1)) + cos (2 * π * (↑a / ↑L) * ↑↑y) = 2 * cos (2 * π * (↑a / ↑L)) * cos (2 * π * (↑a / ↑L) * ↑(↑y + 1))
  generalize 2 * π * (a / L) = t
  --> t : ℝ  ⊢ cos (t * ↑(↑y + 1 + 1)) + cos (t * ↑↑y) = 2 * cos t * cos (t * ↑(↑y + 1))
  rw [cos_add_cos]; push_cast; /-> ⊢ 2 * cos ((t * (↑↑y + 1 + 1) + t * ↑↑y) / 2) * cos ((t * (↑↑y + 1 + 1) - t * ↑↑y) / 2) = 2 * cos t * cos (t * (↑↑y + 1)) -/ ring_nf

lemma cs_sum (x : Fin L) : ∑ a ∈ range L, cs a x = if x = 0 then (L : ℝ) else 0 := by
  split_ifs with h
  --> h : x = 0  ⊢ ∑ a ∈ range L, cs a x = ↑L
  · simp [h, cs]
  --> h : ¬x = 0  ⊢ ∑ a ∈ range L, cs a x = 0
  have p := Complex.isPrimitiveRoot_exp L (NeZero.ne L)
  --> p : IsPrimitiveRoot (Complex.exp (2 * ↑π * Complex.I / ↑L)) L
  have q := geom_sum_eq (p.pow_ne_one_of_pos_of_lt (l := x.val) (by simpa using h) x.2) L
  --> q : ∑ i ∈ range L, (Complex.exp (2 * ↑π * Complex.I / ↑L) ^ ↑x) ^ i = ((Complex.exp (2 * ↑π * Complex.I / ↑L) ^ ↑x) ^ L - 1) / (Complex.exp (2 * ↑π * Complex.I / ↑L) ^ ↑x - 1)
  rw [pow_right_comm, p.pow_eq_one, one_pow, sub_self, zero_div] at q
  --> q : ∑ i ∈ range L, (Complex.exp (2 * ↑π * Complex.I / ↑L) ^ ↑x) ^ i = 0
  have := congrArg Complex.re q
  --> this : (∑ i ∈ range L, (Complex.exp (2 * ↑π * Complex.I / ↑L) ^ ↑x) ^ i).re = Complex.re 0
  rw [Complex.re_sum] at this
  --> this : ∑ i ∈ range L, ((Complex.exp (2 * ↑π * Complex.I / ↑L) ^ ↑x) ^ i).re = Complex.re 0
  refine Eq.trans (sum_congr rfl fun a _ => ?_) this
  --> a : ℕ;  x✝ : a ∈ range L  ⊢ cs a x = ((Complex.exp (2 * ↑π * Complex.I / ↑L) ^ ↑x) ^ a).re
  rw [cs, ← Complex.exp_ofReal_mul_I_re, ← Complex.exp_nat_mul, ← Complex.exp_nat_mul]
  --> ⊢ (Complex.exp (↑(2 * π * (↑a / ↑L) * ↑↑x) * Complex.I)).re = (Complex.exp (↑a * (↑↑x * (2 * ↑π * Complex.I / ↑L)))).re
  congr 2; push_cast; /-> ⊢ 2 * ↑π * (↑a / ↑L) * ↑↑x * Complex.I = ↑a * (↑↑x * (2 * ↑π * Complex.I / ↑L)) -/ ring

lemma adj_vec (v : Site L → ℝ) (x) : (adj L *ᵥ v) x =
    v (x + toLex (1, 0)) + v (x - toLex (1, 0)) + (v (x + toLex (0, 1)) + v (x - toLex (0, 1))) := by
  have a d : (sh d *ᵥ v) x = v (x + d) := by simp [mulVec, dotProduct, sh]
  have b d : ((sh d)ᵀ *ᵥ v) x = v (x - d) := by simp [mulVec, dotProduct, sh, ← sub_eq_iff_eq_add]
  simp only [adj, add_mulVec, Pi.add_apply, a, b]

noncomputable def band (x y : ℝ) := 2 * cos (2 * π * x) + 2 * cos (2 * π * y)

/-- The mean of `f` over the levels of the hopping, on the lattice and in the limit. -/
noncomputable def avL (f : ℝ → ℝ) (L : ℕ) : ℝ :=
  (∑ a ∈ range L, (∑ b ∈ range L, f (band (a / L) (b / L))) / L) / L

noncomputable def av (f : ℝ → ℝ) : ℝ := ∫ x in 0..1, ∫ y in 0..1, f (band x y)

lemma adj_diag (f : ℝ → ℝ) (i : Site L) : cfc f (adj L) i i = avL f L := by
  let v (a b : ℕ) (x : Site L) := cs a ((ofLex x).1 - (ofLex i).1) * cs b ((ofLex x).2 - (ofLex i).2)
  have e (a b : ℕ) : adj L *ᵥ v a b = band (a / L) (b / L) • v a b := by
    ext x
    --> x : Site L  ⊢ (adj L *ᵥ v a b) x = (band (↑a / ↑L) (↑b / ↑L) • v a b) x
    have p := cs_rec a ((ofLex x).1 - (ofLex i).1)
    --> p : cs a ((ofLex x).1 - (ofLex i).1 + 1) + cs a ((ofLex x).1 - (ofLex i).1 - 1) = 2 * cos (2 * π * (↑a / ↑L)) * cs a ((ofLex x).1 - (ofLex i).1)
    have q := cs_rec b ((ofLex x).2 - (ofLex i).2)
    --> q : cs b ((ofLex x).2 - (ofLex i).2 + 1) + cs b ((ofLex x).2 - (ofLex i).2 - 1) = 2 * cos (2 * π * (↑b / ↑L)) * cs b ((ofLex x).2 - (ofLex i).2)
    rw [sub_add_eq_add_sub, sub_right_comm] at p q
    --> p : cs a ((ofLex x).1 + 1 - (ofLex i).1) + cs a ((ofLex x).1 - 1 - (ofLex i).1) = …
    --> q : cs b ((ofLex x).2 + 1 - (ofLex i).2) + cs b ((ofLex x).2 - 1 - (ofLex i).2) = …
    simp [adj_vec, v, band]
    linear_combination p * cs b ((ofLex x).2 - (ofLex i).2) + q * cs a ((ofLex x).1 - (ofLex i).1)
  have d : ∑ a ∈ range L, ∑ b ∈ range L, v a b = Pi.single i ((L : ℝ) * L) := by
    ext x
    --> x : Site L  ⊢ (∑ a ∈ range L, ∑ b ∈ range L, v a b) x = Pi.single i (↑L * ↑L) x
    have : x = i ↔ (ofLex x).1 = (ofLex i).1 ∧ (ofLex x).2 = (ofLex i).2 := Prod.ext_iff
    simp only [Finset.sum_apply, v, ← sum_mul_sum, cs_sum, Pi.single_apply, sub_eq_zero, this]
    --> ⊢ ((if (ofLex x).1 = (ofLex i).1 then ↑L else 0) * if (ofLex x).2 = (ofLex i).2 then ↑L else 0) = if (ofLex x).1 = (ofLex i).1 ∧ (ofLex x).2 = (ofLex i).2 then ↑L * ↑L else 0
    grind
  have := congrArg (fun w => (cfc f (adj L) *ᵥ w) i) d
  --> this : (cfc f (adj L) *ᵥ ∑ a ∈ range L, ∑ b ∈ range L, v a b) i = (cfc f (adj L) *ᵥ Pi.single i (↑L * ↑L)) i
  simp only [mulVec_sum, feig adj_symm f (e _ _)] at this
  --> this : (∑ x ∈ range L, ∑ x_1 ∈ range L, f (band (↑x / ↑L) (↑x_1 / ↑L)) • v x x_1) i = …
  simp [v, cs] at this
  --> this : ∑ x ∈ range L, ∑ x_1 ∈ range L, f (band (↑x / ↑L) (↑x_1 / ↑L)) = cfc f (adj L) i i * (↑L * ↑L)
  have l : (L : ℝ) ≠ 0 := NeZero.ne _
  rw [avL, ← sum_div, this]; /-> ⊢ cfc f (adj L) i i = cfc f (adj L) i i * (↑L * ↑L) / ↑L / ↑L -/ field_simp

lemma adj_tf (f : ℝ → ℝ) : tf f (adj L) = L ^ 2 * avL f L := by
  simp only [tf, trace, diag_apply, adj_diag, sum_const, card_univ, nsmul_eq_mul, site_card]

lemma riemann {f g : ℝ → ℝ} (c : Continuous f) {ε : ℝ}
    (h : ∀ x ∈ Set.Icc (0 : ℝ) 1, ∀ y ∈ Set.Icc (0 : ℝ) 1, |x - y| ≤ 1 / L → |g x - f y| ≤ ε) :
    |(∑ a ∈ range L, g (a / L)) / L - ∫ x in 0..1, f x| ≤ ε := by
  have l : (0 : ℝ) < L := Nat.cast_pos.2 (NeZero.pos L)
  have s := intervalIntegral.sum_integral_adjacent_intervals (f := f) (μ := MeasureTheory.volume)
    (a := fun k : ℕ => k / L) (n := L) fun _ _ => c.intervalIntegrable _ _
  --> s : ∑ k ∈ range L, ∫ (x : ℝ) in ↑k / ↑L..↑(k + 1) / ↑L, f x = ∫ (x : ℝ) in ↑0 / ↑L..↑L / ↑L, f x
  simp only [Nat.cast_zero, zero_div, div_self l.ne', Nat.cast_succ, add_div] at s
  --> s : ∑ x ∈ range L, ∫ (x : ℝ) in ↑x / ↑L..↑x / ↑L + 1 / ↑L, f x = ∫ (x : ℝ) in 0..1, f x
  rw [← s, sum_div, ← sum_sub_distrib]
  --> ⊢ |∑ x ∈ range L, (g (↑x / ↑L) / ↑L - ∫ (x : ℝ) in ↑x / ↑L..↑x / ↑L + 1 / ↑L, f x)| ≤ ε
  refine (abs_sum_le_sum_abs _ _).trans ((sum_le_sum (g := fun _ => ε * (1 / L)) fun a ha => ?_).trans ?_)
  swap; /-> ⊢ ∑ i ∈ range L, ε * (1 / ↑L) ≤ ε -/ · simp; field_simp; /-> ⊢ ε ≤ ε -/ rfl
  --> a : ℕ;  ha : a ∈ range L
  --> ⊢ |g (↑a / ↑L) / ↑L - ∫ (x : ℝ) in ↑a / ↑L..↑a / ↑L + 1 / ↑L, f x| ≤ ε * (1 / ↑L)
  have p : (0 : ℝ) < 1 / L := by positivity
  have q : (0 : ℝ) ≤ a / L := by positivity
  have r : (a / L + 1 / L : ℝ) ≤ 1 := by
    rw [← add_div, div_le_one l]; /-> ⊢ ↑a + 1 ≤ ↑L -/ exact_mod_cast mem_range.1 ha
  have := intervalIntegral.norm_integral_le_of_norm_le_const (a := a / L) (b := a / L + 1 / L) (C := ε)
    (f := fun x => g (a / L) - f x) fun x hx => by
      --> x : ℝ;  hx : x ∈ Set.uIoc (↑a / ↑L) (↑a / ↑L + 1 / ↑L)  ⊢ ‖g (↑a / ↑L) - f x‖ ≤ ε
      rw [Set.uIoc_of_le (by linarith)] at hx
      --> hx : x ∈ Set.Ioc (↑a / ↑L) (↑a / ↑L + 1 / ↑L)
      obtain ⟨_, _⟩ := hx
      --> left✝ : ↑a / ↑L < x;  right✝ : x ≤ ↑a / ↑L + 1 / ↑L
      exact h _ ⟨q, by linarith⟩ _ ⟨by linarith, by linarith⟩ (abs_le.2 ⟨by linarith, by linarith⟩)
  --> this : ‖∫ (x : ℝ) in ↑a / ↑L..↑a / ↑L + 1 / ↑L, g (↑a / ↑L) - f x‖ ≤ ε * |↑a / ↑L + 1 / ↑L - ↑a / ↑L|
  rw [intervalIntegral.integral_sub intervalIntegrable_const (c.intervalIntegrable _ _)] at this
  --> this : ‖(∫ (x : ℝ) in ↑a / ↑L..↑a / ↑L + 1 / ↑L, g (↑a / ↑L)) - ∫ (x : ℝ) in ↑a / ↑L..↑a / ↑L + 1 / ↑L, f x‖ ≤ ε * |↑a / ↑L + 1 / ↑L - ↑a / ↑L|
  simpa [div_eq_inv_mul] using this

omit [NeZero L] in
lemma av_lim {f : ℝ → ℝ} (c : Continuous f) : Tendsto (avL f) atTop (𝓝 (av f)) := by
  have k : Continuous fun p : ℝ × ℝ => f (band p.1 p.2) := by unfold band; /-> ⊢ Continuous fun p => f (2 * cos (2 * π * p.1) + 2 * cos (2 * π * p.2)) -/ fun_prop
  refine Metric.nhds_basis_closedBall.tendsto_right_iff.2 fun ε e => ?_
  --> ε : ℝ;  e : 0 < ε  ⊢ ∀ᶠ (x : ℕ) in atTop, avL f x ∈ Metric.closedBall (av f) ε
  obtain ⟨δ, d, h⟩ := Metric.uniformContinuousOn_iff_le.1
    (((isCompact_Icc (a := (0 : ℝ)) (b := 1)).prod (isCompact_Icc (a := (0 : ℝ)) (b := 1))).uniformContinuousOn_of_continuous
      k.continuousOn) ε e
  --> δ : ℝ;  d : δ > 0
  --> h : ∀ x ∈ Set.Icc 0 1 ×ˢ Set.Icc 0 1, ∀ y ∈ Set.Icc 0 1 ×ˢ Set.Icc 0 1, dist x y ≤ δ → dist (f (band x.1 x.2)) (f (band y.1 y.2)) ≤ ε
  filter_upwards [eventually_ne_atTop 0, tendsto_one_div_atTop_nhds_zero_nat.eventually_le_const d] with L l m
  --> L : ℕ;  l : L ≠ 0;  m : 1 / ↑L ≤ δ  ⊢ avL f L ∈ Metric.closedBall (av f) ε
  have : NeZero L := ⟨l⟩
  refine riemann (g := fun x => (∑ b ∈ range L, f (band x (b / L))) / L)
    (intervalIntegral.continuous_parametric_intervalIntegral_of_continuous' k _ _) fun x a x' a' p => ?_
  --> x : ℝ;  a : x ∈ Set.Icc 0 1;  x' : ℝ;  a' : x' ∈ Set.Icc 0 1;  p : |x - x'| ≤ 1 / ↑L
  --> ⊢ |(∑ b ∈ range L, f (band x (↑b / ↑L))) / ↑L - ∫ (t : ℝ) in 0..1, f (band x' t)| ≤ ε
  refine riemann (g := fun y => f (band x y)) (by unfold band; fun_prop) fun y b y' b' q => ?_
  --> y : ℝ;  b : y ∈ Set.Icc 0 1;  y' : ℝ;  b' : y' ∈ Set.Icc 0 1;  q : |y - y'| ≤ 1 / ↑L
  --> ⊢ |f (band x y) - f (band x' y')| ≤ ε
  exact h (x, y) ⟨a, b⟩ (x', y') ⟨a', b'⟩ (max_le (p.trans m) (q.trans m))

/-- The checkerboard. -/
noncomputable def stag (x : Site L) : ℝ := (-1) ^ (ofLex x).1.val * (-1) ^ (ofLex x).2.val

lemma stag_sq (x : Site L) : stag x * stag x = 1 := by
  simp [stag, ← pow_add, ← mul_pow]

lemma ring_seam : ∑ a : Fin L, |1 + (-1 : ℝ) ^ a.val * (-1) ^ (a + 1).val| = 1 - (-1) ^ L := by
  obtain ⟨n, rfl⟩ := Nat.exists_eq_succ_of_ne_zero (NeZero.ne L)
  --> n : ℕ  ⊢ ∑ a, |1 + (-1) ^ ↑a * (-1) ^ ↑(a + 1)| = 1 - (-1) ^ n.succ
  rw [Fin.sum_univ_castSucc]
  --> ⊢ ∑ i, |1 + (-1) ^ ↑i.castSucc * (-1) ^ ↑(i.castSucc + 1)| + |1 + (-1) ^ ↑(Fin.last n) * (-1) ^ ↑(Fin.last n + 1)| = 1 - (-1) ^ n.succ
  simp [pow_succ, ← mul_pow]
  --> ⊢ 0 ≤ 1 + (-1) ^ n
  rcases neg_one_pow_eq_or ℝ n with h | h <;> simp [h]

lemma seam : ∑ i, ∑ j, |adj L i j + stag i * adj L i j * stag j| = 4 * L * (1 - (-1) ^ L) := by
  have a (i j : Site L) : |adj L i j + stag i * adj L i j * stag j| = adj L i j * |1 + stag i * stag j| := by
    have : 0 ≤ adj L i j := by simp only [adj, sh, Matrix.add_apply, transpose_apply, of_apply]; /-> ⊢ 0 ≤ ((if j = i + toLex (1, 0) then 1 else 0) + if i = j + toLex (1, 0) then 1 else 0) + ((if j = i + toLex (0, 1) then 1 else 0) + if i = j + toLex (0, 1) then 1 else 0) -/ positivity
    nth_rw 3 [← abs_of_nonneg this]
    --> ⊢ |adj L i j + stag i * adj L i j * stag j| = |adj L i j| * |1 + stag i * stag j|
    rw [← abs_mul]; congr 1; /-> ⊢ adj L i j + stag i * adj L i j * stag j = adj L i j * (1 + stag i * stag j) -/ ring
  have b (d : Site L) : ∑ i, ∑ j, (sh d + (sh d)ᵀ) i j * |1 + stag i * stag j| =
      2 * ∑ i, |1 + stag i * stag (i + d)| := by
    simp only [Matrix.add_apply, add_mul, sum_add_distrib, two_mul]
    --> ⊢ ∑ x, ∑ x_1, sh d x x_1 * |1 + stag x * stag x_1| + ∑ x, ∑ x_1, (sh d)ᵀ x x_1 * |1 + stag x * stag x_1| = ∑ i, |1 + stag i * stag (i + d)| + ∑ i, |1 + stag i * stag (i + d)|
    congr 1
    --> ⊢ ∑ x, ∑ x_1, sh d x x_1 * |1 + stag x * stag x_1| = ∑ i, |1 + stag i * stag (i + d)|
    · simp [sh]
    --> ⊢ ∑ x, ∑ x_1, (sh d)ᵀ x x_1 * |1 + stag x * stag x_1| = ∑ i, |1 + stag i * stag (i + d)|
    · rw [sum_comm]; /-> ⊢ ∑ y, ∑ x, (sh d)ᵀ x y * |1 + stag x * stag y| = ∑ i, |1 + stag i * stag (i + d)| -/ simp [sh, mul_comm (stag (_ + d))]
  have c (x y : ℝ) (k : ℕ) : x * (-1) ^ k * (y * (-1) ^ k) = x * y := by
    rw [mul_mul_mul_comm, ← mul_pow]; /-> ⊢ x * y * (-1 * -1) ^ k = x * y -/ simp
  have c' (x y : ℝ) (k : ℕ) : (-1) ^ k * x * ((-1) ^ k * y) = x * y := by
    rw [mul_mul_mul_comm, ← mul_pow]; /-> ⊢ (-1 * -1) ^ k * (x * y) = x * y -/ simp
  simp only [a]
  --> ⊢ ∑ x, ∑ x_1, adj L x x_1 * |1 + stag x * stag x_1| = 4 * ↑L * (1 - (-1) ^ L)
  simp only [adj, Matrix.add_apply (sh _ + _), add_mul, sum_add_distrib, b]
  --> ⊢ 2 * ∑ i, |1 + stag i * stag (i + toLex (1, 0))| + 2 * ∑ i, |1 + stag i * stag (i + toLex (0, 1))| = 4 * ↑L * (1 - (-1) ^ L)
  simp only [site_sum, stag, ofLex_add, ofLex_toLex, Prod.mk_add_mk, add_zero, c, c', ring_seam,
    sum_const, ← smul_sum]
  --> ⊢ 2 * #univ • (1 - (-1) ^ L) + 2 * #univ • (1 - (-1) ^ L) = 4 * ↑L * (1 - (-1) ^ L)
  simp; /-> ⊢ 2 * (↑L * (1 - (-1) ^ L)) + 2 * (↑L * (1 - (-1) ^ L)) = 4 * ↑L * (1 - (-1) ^ L) -/ ring

/-- Reversing the hopping costs only a boundary term. -/
lemma flip_le (u : ℝ) (s : Site L → ℝ) :
    tf abs (ham u s) ≤ tf abs (u • diagonal s + adj L) + 8 * L := by
  grw [abs_gauge (g := u • diagonal s + adj L) (ham_symm u s) (by simp [adj_symm]) stag stag_sq]
  --> ⊢ tf abs (u • diagonal s + adj L) + ∑ i, ∑ j, |ham u s i j - stag i * (u • diagonal s + adj L) i j * stag j| ≤ …
  gcongr
  --> ⊢ ∑ i, ∑ j, |ham u s i j - stag i * (u • diagonal s + adj L) i j * stag j| ≤ 8 * ↑L
  have l : (0 : ℝ) ≤ L := by positivity
  refine le_trans (le_of_eq (Eq.trans ?_ (seam (L := L)))) ?_
  --> ⊢ … = ∑ i, ∑ j, |adj L i j + stag i * adj L i j * stag j|
  · refine sum_congr rfl fun i _ => sum_congr rfl fun j _ => ?_
    --> i : Site L;  x✝¹ : i ∈ univ;  j : Site L;  x✝ : j ∈ univ
    --> ⊢ |ham u s i j - stag i * (u • diagonal s + adj L) i j * stag j| = |adj L i j + stag i * adj L i j * stag j|
    rw [← abs_neg]; congr 1
    --> ⊢ -(ham u s i j - stag i * (u • diagonal s + adj L) i j * stag j) = adj L i j + stag i * adj L i j * stag j
    have := stag_sq i
    --> this : stag i * stag i = 1
    by_cases h : i = j
    --> h : i = j
    · subst h; simp [ham]; /-> ⊢ stag i * (u * s i + adj L i i) * stag i - (u * s i - adj L i i) = adj L i i + stag i * adj L i i * stag i -/ grind
    --> h : ¬i = j
    · simp [ham, h]; /-> ⊢ stag i * adj L i j * stag j + adj L i j = adj L i j + stag i * adj L i j * stag j -/ ring
  --> ⊢ 4 * ↑L * (1 - (-1) ^ L) ≤ 8 * ↑L
  · rcases neg_one_pow_eq_or ℝ L with h | h <;> rw [h] <;> linarith

lemma board (e : Even L) (u μ : ℝ) : ∃ ions : Finset (Site L),
    gain u μ (spin ions) = L ^ 2 * avL (fun x => √(u ^ 2 + x ^ 2)) L := by
  refine ⟨univ.filter fun x => stag x = 1, ?_⟩
  --> ⊢ gain u μ (spin {x | stag x = 1}) = ↑L ^ 2 * avL (fun x => √(u ^ 2 + x ^ 2)) L
  have a : spin (univ.filter fun x : Site L => stag x = 1) = stag := by
    ext x; /-> x : Site L  ⊢ spin {x | stag x = 1} x = stag x -/ rcases mul_self_eq_one_iff.1 (stag_sq x) with h | h <;> norm_num [spin, h]
  have b : ∑ x : Site L, stag x = 0 := by
    simp only [site_sum, stag, ofLex_toLex, ← sum_mul_sum]
    --> ⊢ (∑ i, (-1) ^ ↑i) * ∑ i, (-1) ^ ↑i = 0
    rw [Fin.sum_univ_eq_sum_range (fun k => (-1 : ℝ) ^ k), neg_one_geom_sum]; /-> ⊢ ((if Even L then 0 else 1) * if Even L then 0 else 1) = 0 -/ simp [e]
  have c : diagonal stag * adj L + adj L * diagonal stag = 0 := by
    ext i j
    --> i j : Site L  ⊢ (diagonal stag * adj L + adj L * diagonal stag) i j = 0 i j
    have := seam (L := L)
    --> this : ∑ i, ∑ j, |adj L i j + stag i * adj L i j * stag j| = 4 * ↑L * (1 - (-1) ^ L)
    rw [e.neg_one_pow, sub_self, mul_zero, ← Fintype.sum_prod_type'] at this
    --> this : ∑ x, |adj L x.1 x.2 + stag x.1 * adj L x.1 x.2 * stag x.2| = 0
    have := abs_eq_zero.1 ((sum_eq_zero_iff_of_nonneg fun _ _ => abs_nonneg _).1 this (i, j) (mem_univ _))
    --> this : adj L (i, j).1 (i, j).2 + stag (i, j).1 * adj L (i, j).1 (i, j).2 * stag (i, j).2 = 0
    have := stag_sq j
    --> this : stag j * stag j = 1
    simp; /-> ⊢ stag i * adj L i j + adj L i j * stag j = 0 -/ grind
  have d : diagonal (stag (L := L)) * diagonal stag = 1 := by simp [stag_sq]
  have q : cfc (fun x : ℝ => 0 + x ^ 2) (ham u stag) = cfc (fun x : ℝ => u ^ 2 + x ^ 2) (adj L) := by
    rw [fquad (ham_symm _ _), fquad adj_symm, ham]
    --> ⊢ 0 • 1 + (u • diagonal stag - adj L) * (u • diagonal stag - adj L) = u ^ 2 • 1 + adj L * adj L
    simp only [sub_mul, mul_sub, Matrix.smul_mul, Matrix.mul_smul, d]
    --> ⊢ 0 • 1 + (u • u • 1 - u • (adj L * diagonal stag) - (u • (diagonal stag * adj L) - adj L * adj L)) = u ^ 2 • 1 + adj L * adj L
    linear_combination (norm := module) -u • c
  have := congrArg (tf Real.sqrt) q
  --> this : tf sqrt (cfc (fun x => 0 + x ^ 2) (ham u stag)) = tf sqrt (cfc (fun x => u ^ 2 + x ^ 2) (adj L))
  simp only [fcomp (ham_symm _ _), fcomp adj_symm, zero_add, sqrt_sq_eq_abs] at this
  --> this : tf (fun x => |x|) (ham u stag) = tf (fun x => √(u ^ 2 + x ^ 2)) (adj L)
  rw [a, gain, b, ← adj_tf, ← this]; /-> ⊢ tf abs (ham u stag) + μ * 0 = tf (fun x => |x|) (ham u stag) -/ simp
end
end FK

/-! ## The checkerboard is a ground state for small ion potential -/
namespace FK
section
open Matrix Finset Real Filter Topology MeasureTheory
variable {n : Type} [Fintype n] [DecidableEq n]

/-- `f` has the integral `c` over the positive frequencies. -/
def HI (f : ℝ → ℝ) (c : ℝ) := IntegrableOn f (Set.Ioi 0) ∧ ∫ w in Set.Ioi 0, f w = c

lemma HI.add {f g a b} (p : HI f a) (q : HI g b) : HI (fun w => f w + g w) (a + b) :=
  ⟨p.1.add q.1, by rw [integral_add p.1 q.1, p.2, q.2]⟩

lemma HI.mul {f a} (p : HI f a) (c : ℝ) : HI (fun w => c * f w) (c * a) :=
  ⟨p.1.const_mul c, by rw [integral_const_mul, p.2]⟩

lemma HI.div {f a} (p : HI f a) (c : ℝ) : HI (fun w => f w / c) (a / c) :=
  ⟨p.1.div_const c, by rw [integral_div, p.2]⟩

lemma HI.sum {ι : Type} (s : Finset ι) {f : ι → ℝ → ℝ} {a : ι → ℝ} (p : ∀ i, HI (f i) (a i)) :
    HI (fun w => ∑ i ∈ s, f i w) (∑ i ∈ s, a i) := …  -- left out, as it's much like another proof

lemma HI.le {f g a b} (p : HI f a) (q : HI g b) (h : ∀ w, 0 < w → f w ≤ g w) : a ≤ b := by
  rw [← p.2, ← q.2]; /-> ⊢ ∫ (w : ℝ) in Set.Ioi 0, f w ≤ ∫ (w : ℝ) in Set.Ioi 0, g w -/ exact setIntegral_mono_on p.1 q.1 measurableSet_Ioi h

lemma HI.tf {f : ℝ → ℝ → ℝ} {a : ℝ → ℝ} (p : ∀ x, HI (f x) (a x)) {h : Matrix n n ℝ} (hh : hᵀ = h) :
    HI (fun w => tf (f · w) h) (tf a h) := by
  obtain ⟨V, e, -, -, -, -, h4⟩ := diagz hh
  --> V : Matrix n n ℝ;  e : n → ℝ;  h4 : ∀ (f : ℝ → ℝ), FK.tf f h = ∑ k, f (e k)
  simp only [h4]; /-> ⊢ HI (fun w => ∑ k, f (e k) w) (∑ k, a (e k)) -/ exact HI.sum _ fun _ => p _

lemma HI.avL {f : ℝ → ℝ → ℝ} {a : ℝ → ℝ} (p : ∀ x, HI (f x) (a x)) (L : ℕ) :
    HI (fun w => avL (f · w) L) (avL a L) :=
  (HI.sum _ fun _ => (HI.sum _ fun _ => p _).div _).div _

lemma atan_lim {a : ℝ} (h : 0 < a) : Tendsto (fun w => arctan (w / a)) atTop (𝓝 (π / 2)) :=
  (tendsto_arctan_atTop.mono_right nhdsWithin_le_nhds).comp (tendsto_id.atTop_div_const h)

lemma hi_log (x : ℝ) : HI (fun w => (log (w ^ 2 + x ^ 2) - 2 * log w) / π) |x| := by
  rw [← sq_abs x]
  --> ⊢ HI (fun w => (log (w ^ 2 + |x| ^ 2) - 2 * log w) / π) |x|
  rcases (abs_nonneg x).eq_or_lt with h | h
  --> h : 0 = |x|
  · rw [← h]; /-> ⊢ HI (fun w => (log (w ^ 2 + 0 ^ 2) - 2 * log w) / π) 0 -/ simp [HI]
  --> h : 0 < |x|
  generalize |x| = a at h
  --> a : ℝ;  h : 0 < a  ⊢ HI (fun w => (log (w ^ 2 + a ^ 2) - 2 * log w) / π) a
  let F w := (w * log (w ^ 2 + a ^ 2) - 2 * (w * log w) + 2 * a * arctan (w / a)) / π
  have d w (p : w ∈ Set.Ioi 0) : HasDerivAt F ((log (w ^ 2 + a ^ 2) - 2 * log w) / π) w := by
    have p : 0 < w := p
    have i := hasDerivAt_id' w
    --> i : HasDerivAt (fun x => x) 1 w
    refine ((((i.fun_mul (((i.fun_pow 2).add_const _).log (by positivity))).fun_sub
      ((hasDerivAt_mul_log p.ne').const_mul 2)).fun_add ((i.div_const a).arctan.const_mul _)).div_const _).congr_deriv ?_
    --> ⊢ (1 * log (w ^ 2 + a ^ 2) + w * (↑2 * w ^ (2 - 1) * 1 / (w ^ 2 + a ^ 2)) - 2 * (log w + 1) + 2 * a * (1 / (1 + (w / a) ^ 2) * (1 / a))) / π = (log (w ^ 2 + a ^ 2) - 2 * log w) / π
    simp; field_simp; /-> ⊢ ((w ^ 2 + a ^ 2) * log (w ^ 2 + a ^ 2) + w ^ 2 * 2 - (w ^ 2 + a ^ 2) * 2 * (log w + 1)) * (a ^ 2 + w ^ 2) + a ^ 2 * (w ^ 2 + a ^ 2) * 2 = (w ^ 2 + a ^ 2) * (a ^ 2 + w ^ 2) * (log (w ^ 2 + a ^ 2) - 2 * log w) -/ ring
  have c : Continuous F := by
    have := continuous_mul_log
    --> this : Continuous fun x => x * log x
    have : Continuous fun w : ℝ => log (w ^ 2 + a ^ 2) := Continuous.log (by fun_prop) fun _ => by positivity
    exact (((continuous_id.mul this).sub (continuous_const.mul ‹_›)).add (by fun_prop)).div_const _
  have e w (p : 0 < w) : log (w ^ 2 + a ^ 2) - 2 * log w = log (1 + a ^ 2 / w ^ 2) := by
    rw [one_add_div (by positivity), log_div (by positivity) (by positivity)]; /-> ⊢ log (w ^ 2 + a ^ 2) - 2 * log w = log (w ^ 2 + a ^ 2) - log (w ^ 2) -/ simp
  have z w : 0 ≤ log (1 + a ^ 2 / w ^ 2) := log_nonneg (le_add_of_nonneg_right (by positivity))
  have l : Tendsto F atTop (𝓝 ((0 + 2 * a * (π / 2)) / π)) := by
    refine (Tendsto.add ?_ ((atan_lim h).const_mul _)).div_const _
    --> ⊢ Tendsto (fun w => w * log (w ^ 2 + a ^ 2) - 2 * (w * log w)) atTop (𝓝 0)
    refine squeeze_zero' ?_ ?_ (tendsto_id.const_div_atTop (a ^ 2)) <;>
      filter_upwards [eventually_gt_atTop 0] with w p <;> rw [mul_left_comm, ← mul_sub, e w p]
    --> w : ℝ;  p : 0 < w  ⊢ 0 ≤ w * log (1 + a ^ 2 / w ^ 2)
    · exact mul_nonneg p.le (z w)
    --> w : ℝ;  p : 0 < w  ⊢ w * log (1 + a ^ 2 / w ^ 2) ≤ a ^ 2 / id w
    · grw [log_le_sub_one_of_pos (by positivity)]; simp; field_simp; /-> ⊢ 1 ≤ 1 -/ rfl
  have z w (p : w ∈ Set.Ioi 0) : 0 ≤ (log (w ^ 2 + a ^ 2) - 2 * log w) / π := by
    rw [e w p]; /-> ⊢ 0 ≤ log (1 + a ^ 2 / w ^ 2) / π -/ exact div_nonneg (z w) pi_pos.le
  refine ⟨integrableOn_Ioi_deriv_of_nonneg c.continuousWithinAt d z l, ?_⟩
  --> ⊢ ∫ (w : ℝ) in Set.Ioi 0, (fun w => (log (w ^ 2 + a ^ 2) - 2 * log w) / π) w = a
  rw [integral_Ioi_of_hasDerivAt_of_nonneg c.continuousWithinAt d z l]
  --> ⊢ (0 + 2 * a * (π / 2)) / π - F 0 = a
  simp [F]; /-> ⊢ 2 * a * (π / 2) / π = a -/ field_simp

lemma hi_sq {b : ℝ} (b0 : 0 < b) : HI (fun w => (w ^ 2 + b)⁻¹ ^ 2) (π / (4 * √b ^ 3)) := by
  obtain ⟨a, h, rfl⟩ : ∃ a, 0 < a ∧ a ^ 2 = b := ⟨√b, sqrt_pos.2 b0, sq_sqrt b0.le⟩
  --> ⊢ HI (fun w => (w ^ 2 + a ^ 2)⁻¹ ^ 2) (π / (4 * √(a ^ 2) ^ 3))
  let F w := (w / (w ^ 2 + a ^ 2) + arctan (w / a) / a) / (2 * a ^ 2)
  have d w (_ : w ∈ Set.Ici 0) : HasDerivAt F ((w ^ 2 + a ^ 2)⁻¹ ^ 2) w := by
    have i := hasDerivAt_id' w
    --> i : HasDerivAt (fun x => x) 1 w
    refine (((i.fun_div ((i.fun_pow 2).add_const _) (by positivity)).fun_add
      ((i.div_const a).arctan.div_const _)).div_const _).congr_deriv ?_
    --> ⊢ ((1 * (w ^ 2 + a ^ 2) - w * (↑2 * w ^ (2 - 1) * 1)) / (w ^ 2 + a ^ 2) ^ 2 + 1 / (1 + (w / a) ^ 2) * (1 / a) / a) / (2 * a ^ 2) = (w ^ 2 + a ^ 2)⁻¹ ^ 2
    simp; field_simp; /-> ⊢ (w ^ 2 + a ^ 2 - w ^ 2 * 2) * (a ^ 2 + w ^ 2) + (w ^ 2 + a ^ 2) ^ 2 = a ^ 2 * 2 * (a ^ 2 + w ^ 2) -/ ring
  have l : Tendsto F atTop (𝓝 ((0 + π / 2 / a) / (2 * a ^ 2))) := by
    refine (Tendsto.add ?_ ((atan_lim h).div_const _)).div_const _
    --> ⊢ Tendsto (fun w => w / (w ^ 2 + a ^ 2)) atTop (𝓝 0)
    refine squeeze_zero' ?_ ?_ tendsto_inv_atTop_zero <;> filter_upwards [eventually_gt_atTop 0] with w p
    --> w : ℝ;  p : 0 < w  ⊢ 0 ≤ w / (w ^ 2 + a ^ 2)
    · positivity
    --> w : ℝ;  p : 0 < w  ⊢ w / (w ^ 2 + a ^ 2) ≤ w⁻¹
    · field_simp; /-> ⊢ w ^ 2 ≤ w ^ 2 + a ^ 2 -/ nlinarith
  refine ⟨integrableOn_Ioi_deriv_of_nonneg' d (fun _ _ => sq_nonneg _) l, ?_⟩
  --> ⊢ ∫ (w : ℝ) in Set.Ioi 0, (fun w => (w ^ 2 + a ^ 2)⁻¹ ^ 2) w = π / (4 * √(a ^ 2) ^ 3)
  rw [integral_Ioi_of_hasDerivAt_of_nonneg' d (fun _ _ => sq_nonneg _) l, sqrt_sq h.le]
  --> ⊢ (0 + π / 2 / a) / (2 * a ^ 2) - F 0 = π / (4 * a ^ 3)
  simp [F]; field_simp; /-> ⊢ 4 = 2 ^ 2 -/ ring

/-- The second-order term is an Ising model without frustration. -/
lemma ising {T G : Matrix n n ℝ} (t : Tᵀ = T) (g : Gᵀ = G) (c : T * G = G * T) {m : ℝ} (m0 : 0 ≤ m)
    (h : G * T * T = 1 - m • G) {s : n → ℝ} (hs : ∀ i, s i = 1 ∨ s i = -1) :
    4 * ∑ i, s i * (G * T * (G * T)) i i ≤
      (G * (T * diagonal s + diagonal s * T) * G * (T * diagonal s + diagonal s * T)).trace := by
  have b : (G * T)ᵀ = G * T := by rw [transpose_mul, t, g, c]
  have k : G = G * T * (G * T) + m • (G * G) := by
    nth_rw 2 [← c]; rw [← mul_assoc, h]; /-> ⊢ G = (1 - m • G) * G + m • (G * G) -/ simp [sub_mul]
  have ss : diagonal s * diagonal s = 1 := by simp [fun i => mul_self_eq_one_iff.2 (hs i)]
  have e : (G * (T * diagonal s + diagonal s * T) * G * (T * diagonal s + diagonal s * T)).trace =
      2 * (G * T * diagonal s * (G * T * diagonal s)).trace + 2 * (G * T * T * diagonal s * (G * diagonal s)).trace := by
    generalize diagonal s = S
    --> S : Matrix n n ℝ
    --> ⊢ (G * (T * S + S * T) * G * (T * S + S * T)).trace = 2 * (G * T * S * (G * T * S)).trace + 2 * (G * T * T * S * (G * S)).trace
    have c' X : T * (G * X) = G * (T * X : Matrix n n ℝ) := by simp only [← mul_assoc, c]
    rw [mul_add _ (T * S), trace_add, ← mul_assoc _ S T, trace_mul_comm _ T]
    --> ⊢ (G * (T * S + S * T) * G * (T * S)).trace + (T * (G * (T * S + S * T) * G * S)).trace = …
    have := trace_mul_comm (G * T * T * S) (G * S)
    --> this : (G * T * T * S * (G * S)).trace = (G * S * (G * T * T * S)).trace
    simp only [mul_add, add_mul, trace_add, mul_assoc, c'] at this ⊢
    --> this : (G * (T * (T * (S * (G * S))))).trace = (G * (S * (G * (T * (T * S))))).trace
    --> ⊢ (G * (T * (S * (G * (T * S))))).trace + (G * (S * (G * (T * (T * S))))).trace + ((G * (T * (T * (S * (G * S))))).trace + (G * (T * (S * (G * (T * S))))).trace) = 2 * (G * (T * (S * (G * (T * S))))).trace + 2 * (G * (T * (T * (S * (G * S))))).trace
    linarith
  rw [e, h]
  --> ⊢ … ≤ 2 * (G * T * diagonal s * (G * T * diagonal s)).trace + 2 * ((1 - m • G) * diagonal s * (G * diagonal s)).trace
  simp only [sub_mul, one_mul, trace_sub, Matrix.smul_mul, trace_smul]
  --> ⊢ … ≤ … + 2 * ((diagonal s * (G * diagonal s)).trace - m • (G * diagonal s * (G * diagonal s)).trace)
  rw [trace_mul_comm (diagonal s), mul_assoc G (diagonal s) (diagonal s), ss, mul_one, congrArg trace k,
    trace_add, trace_smul]
  --> ⊢ … ≤ … + 2 * ((G * T * (G * T)).trace + m • (G * G).trace - …)
  generalize G * T = B at b
  --> B : Matrix n n ℝ;  b : Bᵀ = B
  --> ⊢ 4 * ∑ i, s i * (B * B) i i ≤ 2 * (B * diagonal s * (B * diagonal s)).trace + 2 * ((B * B).trace + m • (G * G).trace - …)
  have b i j : B j i = B i j := congrFun₂ b i j
  have g i j : G j i = G i j := congrFun₂ g i j
  have : 4 * ∑ i, s i * (B * B) i i = 2 * ∑ i, ∑ j, s i * (B i j * B j i) + 2 * ∑ i, ∑ j, s j * (B j i * B i j) := by
    nth_rw 2 [sum_comm]; simp only [← mul_sum, mul_apply]; /-> ⊢ 4 * ∑ x, s x * ∑ j, B x j * B j x = 2 * ∑ x, s x * ∑ i, B x i * B i x + 2 * ∑ x, s x * ∑ i, B x i * B i x -/ ring
  rw [this]
  --> ⊢ 2 * ∑ i, ∑ j, s i * (B i j * B j i) + 2 * ∑ i, ∑ j, s j * (B j i * B i j) ≤ …
  simp only [trace, diag_apply, mul_apply (M := _ * diagonal s), mul_diagonal]
  --> ⊢ … ≤ 2 * ∑ i, ∑ x, B i x * s x * (B x i * s i) + 2 * (∑ i, (B * B) i i + m • ∑ i, (G * G) i i - m • ∑ i, ∑ x, G i x * s x * (G x i * s i))
  simp only [mul_apply, smul_eq_mul, mul_sum, ← sum_add_distrib, ← sum_sub_distrib]
  --> ⊢ ∑ x, ∑ x_1, (2 * (s x * (B x x_1 * B x_1 x)) + 2 * (s x_1 * (B x_1 x * B x x_1))) ≤ ∑ x, ∑ x_1, (2 * (B x x_1 * s x_1 * (B x_1 x * s x)) + 2 * (B x x_1 * B x_1 x + m * (G x x_1 * G x_1 x) - m * (G x x_1 * s x_1 * (G x_1 x * s x))))
  refine sum_le_sum fun i _ => sum_le_sum fun j _ => ?_
  --> i : n;  x✝¹ : i ∈ univ;  j : n;  x✝ : j ∈ univ
  --> ⊢ 2 * (s i * (B i j * B j i)) + 2 * (s j * (B j i * B i j)) ≤ 2 * (B i j * s j * (B j i * s i)) + 2 * (B i j * B j i + m * (G i j * G j i) - m * (G i j * s j * (G j i * s i)))
  rw [b i j, g i j]
  --> ⊢ 2 * (s i * (B i j * B i j)) + 2 * (s j * (B i j * B i j)) ≤ 2 * (B i j * s j * (B i j * s i)) + 2 * (B i j * B i j + m * (G i j * G i j) - m * (G i j * s j * (G i j * s i)))
  rcases hs i with p | p <;> rcases hs j with q | q <;> rw [p, q] <;>
    linarith [mul_nonneg m0 (mul_self_nonneg (G i j)), mul_self_nonneg (B i j)]

lemma one_freq {T : Matrix n n ℝ} (t : Tᵀ = T) {s : n → ℝ} (hs : ∀ i, s i = 1 ∨ s i = -1) (u : ℝ)
    {w : ℝ} (w0 : 0 < w) :
    tf (fun x => log (w ^ 2 + x ^ 2)) (u • diagonal s - T) + tf (fun x => log (w ^ 2 + x ^ 2)) (u • diagonal s + T) +
      4 * u ^ 2 * ∑ i, s i * cfc (fun x : ℝ => x ^ 2 * (w ^ 2 + (u ^ 2 + x ^ 2))⁻¹ ^ 2) T i i ≤
      2 * tf (fun x => log (w ^ 2 + (u ^ 2 + x ^ 2))) T := by
  simp only [← add_assoc]
  --> ⊢ … + 4 * u ^ 2 * ∑ x, s x * cfc (fun x => x ^ 2 * (w ^ 2 + u ^ 2 + x ^ 2)⁻¹ ^ 2) T x x ≤ 2 * tf (fun x => log (w ^ 2 + u ^ 2 + x ^ 2)) T
  have a : (u • diagonal s - T)ᵀ = u • diagonal s - T := by simp [t]
  have b : (u • diagonal s + T)ᵀ = u • diagonal s + T := by simp [t]
  obtain ⟨p1, p2⟩ := fpos a (f := fun x => w ^ 2 + x ^ 2) fun _ => by positivity
  --> p1 : (cfc (fun x => w ^ 2 + x ^ 2) (u • diagonal s - T)).PosDef
  --> p2 : log (cfc (fun x => w ^ 2 + x ^ 2) (u • diagonal s - T)).det = tf (fun x => log (w ^ 2 + x ^ 2)) (u • diagonal s - T)
  obtain ⟨q1, q2⟩ := fpos b (f := fun x => w ^ 2 + x ^ 2) fun _ => by positivity
  --> q1 : (cfc (fun x => w ^ 2 + x ^ 2) (u • diagonal s + T)).PosDef
  --> q2 : log (cfc (fun x => w ^ 2 + x ^ 2) (u • diagonal s + T)).det = tf (fun x => log (w ^ 2 + x ^ 2)) (u • diagonal s + T)
  obtain ⟨g1, g2⟩ := fpos t (f := fun x => (w ^ 2 + u ^ 2 + x ^ 2)⁻¹) fun _ => by positivity
  --> g1 : (cfc (fun x => (w ^ 2 + u ^ 2 + x ^ 2)⁻¹) T).PosDef
  --> g2 : log (cfc (fun x => (w ^ 2 + u ^ 2 + x ^ 2)⁻¹) T).det = tf (fun x => log (w ^ 2 + u ^ 2 + x ^ 2)⁻¹) T
  have g3 := fsymm (fun x => (w ^ 2 + u ^ 2 + x ^ 2)⁻¹) T
  --> g3 : (cfc (fun x => (w ^ 2 + u ^ 2 + x ^ 2)⁻¹) T)ᵀ = cfc (fun x => (w ^ 2 + u ^ 2 + x ^ 2)⁻¹) T
  set G := cfc (fun x : ℝ => (w ^ 2 + u ^ 2 + x ^ 2)⁻¹) T with hG
  have r (f : ℝ → ℝ) : cfc f T * T = cfc (fun x => f x * x) T := by rw [← fmul, fid t]
  have c : T * G = G * T := by rw [r]; simp only [mul_comm _⁻¹]; /-> ⊢ T * G = cfc (fun x => x * (w ^ 2 + u ^ 2 + x ^ 2)⁻¹) T -/ rw [← fmul, fid t]
  have i : G * ((w ^ 2 + u ^ 2) • 1 + T * T) = 1 := by
    rw [← fquad t, fmul, ← one_smul ℝ (1 : Matrix n n ℝ), ← fconst t]
    --> ⊢ cfc (fun x => (w ^ 2 + u ^ 2 + x ^ 2)⁻¹ * (w ^ 2 + u ^ 2 + x ^ 2)) T = cfc (fun x => 1) T
    congr 1; ext x; /-> x : ℝ  ⊢ (w ^ 2 + u ^ 2 + x ^ 2)⁻¹ * (w ^ 2 + u ^ 2 + x ^ 2) = 1 -/ field_simp
  have j : cfc (fun x : ℝ => x ^ 2 * (w ^ 2 + u ^ 2 + x ^ 2)⁻¹ ^ 2) T = G * T * (G * T) := by
    rw [r, fmul]; congr 1; ext x; /-> x : ℝ  ⊢ x ^ 2 * (w ^ 2 + u ^ 2 + x ^ 2)⁻¹ ^ 2 = (w ^ 2 + u ^ 2 + x ^ 2)⁻¹ * x * ((w ^ 2 + u ^ 2 + x ^ 2)⁻¹ * x) -/ ring
  have k := ising t g3 c (m := w ^ 2 + u ^ 2) (by positivity) (by
    --> ⊢ G * T * T = 1 - (w ^ 2 + u ^ 2) • G
    rw [eq_sub_iff_add_eq, ← i]; simp [mul_add, mul_assoc, add_comm]) hs
  --> k : 4 * ∑ i, s i * (G * T * (G * T)) i i ≤ (G * (T * diagonal s + diagonal s * T) * G * (T * diagonal s + diagonal s * T)).trace
  have ss : diagonal s * diagonal s = 1 := by simp [fun i => mul_self_eq_one_iff.2 (hs i)]
  have l := logdet_le (q1.mul_mul_conjTranspose_same (vecMul_injective_of_isUnit g1.isUnit)) p1
  --> l : log (G * cfc (fun x => w ^ 2 + x ^ 2) (u • diagonal s + T) * Gᴴ).det + log (cfc (fun x => w ^ 2 + x ^ 2) (u • diagonal s - T)).det ≤ (G * cfc (fun x => w ^ 2 + x ^ 2) (u • diagonal s + T) * Gᴴ * cfc (fun x => w ^ 2 + x ^ 2) (u • diagonal s - T)).trace - ↑(Fintype.card n)
  have := g1.det_pos
  --> this : 0 < G.det
  have := q1.det_pos
  --> this : 0 < (cfc (fun x => w ^ 2 + x ^ 2) (u • diagonal s + T)).det
  rw [g1.1, det_mul, det_mul, log_mul (by positivity) (by positivity), log_mul (by positivity) (by positivity),
    p2, q2, g2, fquad a, fquad b] at l
  --> l : tf (fun x => log (w ^ 2 + u ^ 2 + x ^ 2)⁻¹) T + tf (fun x => log (w ^ 2 + x ^ 2)) (u • diagonal s + T) + tf (fun x => log (w ^ 2 + u ^ 2 + x ^ 2)⁻¹) T + tf (fun x => log (w ^ 2 + x ^ 2)) (u • diagonal s - T) ≤ (G * (w ^ 2 • 1 + (u • diagonal s + T) * (u • diagonal s + T)) * G * (w ^ 2 • 1 + (u • diagonal s - T) * (u • diagonal s - T))).trace - ↑(Fintype.card n)
  have n1 : tf (fun x => log (w ^ 2 + u ^ 2 + x ^ 2)⁻¹) T = -tf (fun x => log (w ^ 2 + u ^ 2 + x ^ 2)) T := by
    simp only [log_inv, tf, cfc_neg, trace_neg]
  generalize diagonal s = S at *
  --> S : Matrix n n ℝ;  a : (u • S - T)ᵀ = u • S - T;  b : (u • S + T)ᵀ = u • S + T
  --> p1 : (cfc (fun x => w ^ 2 + x ^ 2) (u • S - T)).PosDef
  --> p2 : log (cfc (fun x => w ^ 2 + x ^ 2) (u • S - T)).det = tf (fun x => log (w ^ 2 + x ^ 2)) (u • S - T)
  --> q1 : (cfc (fun x => w ^ 2 + x ^ 2) (u • S + T)).PosDef
  --> q2 : log (cfc (fun x => w ^ 2 + x ^ 2) (u • S + T)).det = tf (fun x => log (w ^ 2 + x ^ 2)) (u • S + T)
  --> k : 4 * ∑ i, s i * (G * T * (G * T)) i i ≤ (G * (T * S + S * T) * G * (T * S + S * T)).trace
  --> ss : S * S = 1
  --> l : … + tf (fun x => log (w ^ 2 + x ^ 2)) (u • S + T) + … + tf (fun x => log (w ^ 2 + x ^ 2)) (u • S - T) ≤ (G * (w ^ 2 • 1 + (u • S + T) * (u • S + T)) * G * (w ^ 2 • 1 + (u • S - T) * (u • S - T))).trace - ↑(Fintype.card n)
  --> this : 0 < (cfc (fun x => w ^ 2 + x ^ 2) (u • S + T)).det
  --> ⊢ tf (fun x => log (w ^ 2 + x ^ 2)) (u • S - T) + tf (fun x => log (w ^ 2 + x ^ 2)) (u • S + T) + … ≤ …
  have e1 : w ^ 2 • 1 + (u • S + T) * (u • S + T) = ((w ^ 2 + u ^ 2) • 1 + T * T) + u • (T * S + S * T) := by
    simp only [add_mul, mul_add, Matrix.smul_mul, Matrix.mul_smul, ss]; /-> ⊢ w ^ 2 • 1 + (u • u • 1 + u • (T * S) + (u • (S * T) + T * T)) = … -/ module
  have e2 : w ^ 2 • 1 + (u • S - T) * (u • S - T) = ((w ^ 2 + u ^ 2) • 1 + T * T) - u • (T * S + S * T) := by
    simp only [sub_mul, mul_sub, Matrix.smul_mul, Matrix.mul_smul, ss]; /-> ⊢ w ^ 2 • 1 + (u • u • 1 - u • (T * S) - (u • (S * T) - T * T)) = … -/ module
  rw [e1, e2, mul_assoc _ G, mul_add G, mul_sub G, i] at l
  --> l : … ≤ ((1 + G * u • (T * S + S * T)) * (1 - G * u • (T * S + S * T))).trace - ↑(Fintype.card n)
  generalize T * S + S * T = J at *
  --> J : Matrix n n ℝ;  k : 4 * ∑ i, s i * (G * T * (G * T)) i i ≤ (G * J * G * J).trace
  --> l : … ≤ ((1 + G * u • J) * (1 - G * u • J)).trace - ↑(Fintype.card n)
  --> e1 : w ^ 2 • 1 + (u • S + T) * (u • S + T) = (w ^ 2 + u ^ 2) • 1 + T * T + u • J
  --> e2 : w ^ 2 • 1 + (u • S - T) * (u • S - T) = (w ^ 2 + u ^ 2) • 1 + T * T - u • J
  simp only [add_mul, mul_sub, one_mul, mul_one, Matrix.smul_mul, Matrix.mul_smul, trace_add, trace_sub,
    trace_smul, trace_one, smul_eq_mul, ← mul_assoc] at l
  --> l : … ≤ ↑(Fintype.card n) + u * (G * J).trace - (u * (G * J).trace + u * u * (G * J * G * J).trace) - ↑(Fintype.card n)
  rw [j]
  --> ⊢ … + 4 * u ^ 2 * ∑ x, s x * (G * T * (G * T)) x x ≤ …
  linarith [mul_le_mul_of_nonneg_left k (sq_nonneg u)]

lemma tf_aff {h : Matrix n n ℝ} (hh : hᵀ = h) (f : ℝ → ℝ) (a b : ℝ) :
    tf (fun x => (f x - a) / b) h = (tf f h - Fintype.card n * a) / b := by
  obtain ⟨V, e, -, -, -, -, h4⟩ := diagz hh
  --> V : Matrix n n ℝ;  e : n → ℝ;  h4 : ∀ (f : ℝ → ℝ), tf f h = ∑ k, f (e k)
  simp [h4, ← sum_div]

/-- The mean of this is an ion potential up to which the checkerboard is a ground state. -/
noncomputable def stiff (u x : ℝ) := u ^ 2 * x ^ 2 / (2 * √(u ^ 2 + x ^ 2) ^ 3)

lemma board_le {L : ℕ} [NeZero L] {u : ℝ} (u0 : 0 < u) {s : Site L → ℝ} (hs : ∀ i, s i = 1 ∨ s i = -1) :
    gain u (avL (stiff u) L) s ≤ L ^ 2 * avL (fun x => √(u ^ 2 + x ^ 2)) L + 4 * L := by
  have b : (u • diagonal s + adj L)ᵀ = u • diagonal s + adj L := by simp [adj_symm]
  have k x : HI (fun w => 2 * u ^ 2 / π * (x ^ 2 * (w ^ 2 + (u ^ 2 + x ^ 2))⁻¹ ^ 2)) (stiff u x) := by
    convert ((hi_sq (b := u ^ 2 + x ^ 2) (by positivity)).mul (x ^ 2)).mul (2 * u ^ 2 / π) using 1
    --> ⊢ stiff u x = 2 * u ^ 2 / π * (x ^ 2 * (π / (4 * √(u ^ 2 + x ^ 2) ^ 3)))
    unfold stiff; field_simp; /-> ⊢ x ^ 2 * 4 = x ^ 2 * 2 ^ 2 -/ ring
  have := (((HI.tf hi_log (ham_symm u s)).add (HI.tf hi_log b)).add ((HI.avL k L).mul (2 * ∑ i, s i))).le
    ((HI.tf (fun x => hi_log √(u ^ 2 + x ^ 2)) (adj_symm (L := L))).mul 2) fun w w0 => by
      --> w : ℝ;  w0 : 0 < w
      --> ⊢ tf (fun x => (log (w ^ 2 + x ^ 2) - 2 * log w) / π) (ham u s) + tf (fun x => (log (w ^ 2 + x ^ 2) - 2 * log w) / π) (u • diagonal s + adj L) + (2 * ∑ i, s i) * avL (fun x => 2 * u ^ 2 / π * (x ^ 2 * (w ^ 2 + (u ^ 2 + x ^ 2))⁻¹ ^ 2)) L ≤ 2 * tf (fun x => (log (w ^ 2 + √(u ^ 2 + x ^ 2) ^ 2) - 2 * log w) / π) (adj L)
      have h := one_freq adj_symm hs u w0
      --> h : tf (fun x => log (w ^ 2 + x ^ 2)) (u • diagonal s - adj L) + tf (fun x => log (w ^ 2 + x ^ 2)) (u • diagonal s + adj L) + 4 * u ^ 2 * ∑ i, s i * cfc (fun x => x ^ 2 * (w ^ 2 + (u ^ 2 + x ^ 2))⁻¹ ^ 2) (adj L) i i ≤ 2 * tf (fun x => log (w ^ 2 + (u ^ 2 + x ^ 2))) (adj L)
      have m (c : ℝ) (f : ℝ → ℝ) : avL (fun x => c * f x) L = c * avL f L := by
        simp only [avL, ← mul_sum, mul_div_assoc]
      simp only [adj_diag, ← sum_mul] at h
      --> h : … + 4 * u ^ 2 * ((∑ i, s i) * avL … L) ≤ …
      simp only [tf_aff (ham_symm u s), tf_aff b, tf_aff adj_symm, m,
        fun x : ℝ => sq_sqrt (by positivity : 0 ≤ u ^ 2 + x ^ 2)]
      --> ⊢ (tf (fun x => log (w ^ 2 + x ^ 2)) (ham u s) - ↑(Fintype.card (Site L)) * (2 * log w)) / π + (tf (fun x => log (w ^ 2 + x ^ 2)) (u • diagonal s + adj L) - ↑(Fintype.card (Site L)) * (2 * log w)) / π + (2 * ∑ i, s i) * (2 * u ^ 2 / π * avL (fun x => x ^ 2 * (w ^ 2 + (u ^ 2 + x ^ 2))⁻¹ ^ 2) L) ≤ 2 * ((tf (fun x => log (w ^ 2 + (u ^ 2 + x ^ 2))) (adj L) - ↑(Fintype.card (Site L)) * (2 * log w)) / π)
      unfold ham
      --> ⊢ (tf (fun x => log (w ^ 2 + x ^ 2)) (u • diagonal s - adj L) - …) / π + … + … ≤ …
      linear_combination h / π
  --> this : tf abs (ham u s) + tf abs (u • diagonal s + adj L) + (2 * ∑ i, s i) * avL (stiff u) L ≤ 2 * tf (fun x => |√(u ^ 2 + x ^ 2)|) (adj L)
  simp only [abs_of_nonneg (sqrt_nonneg _), adj_tf] at this
  --> this : … ≤ 2 * (↑L ^ 2 * avL (fun x => √(u ^ 2 + x ^ 2)) L)
  unfold gain
  --> ⊢ tf abs (ham u s) + avL (stiff u) L * ∑ x, s x ≤ ↑L ^ 2 * avL (fun x => √(u ^ 2 + x ^ 2)) L + 4 * ↑L
  linarith [flip_le u s]

/-- In the limit, the energy per site is at least `-g / 2`. -/
def Low (u μ g : ℝ) : Prop := ∀ g' > g, ∀ᶠ L : ℕ in atTop, ∀ [NeZero L], ∀ s : Site L → ℝ,
  (∀ i, s i = 1 ∨ s i = -1) → gain u μ s ≤ L ^ 2 * g'

lemma spin_sum {L : ℕ} [NeZero L] {s : Site L → ℝ} (hs : ∀ i, s i = 1 ∨ s i = -1) (c : ℝ) :
    c * ∑ i, s i ≤ L ^ 2 * |c| := by
  rw [mul_sum, ← site_card]
  --> ⊢ ∑ i, c * s i ≤ ↑(Fintype.card (Site L)) * |c|
  refine (sum_le_sum (g := fun _ => |c|) fun i _ => ?_).trans (by simp)
  --> i : Site L;  x✝ : i ∈ univ  ⊢ c * s i ≤ |c|
  rcases hs i with h | h <;> simp [h, le_abs_self, neg_le_abs]

lemma low_of_lim {u μ g : ℝ} {m k : ℕ → ℝ} (a : Tendsto m atTop (𝓝 μ)) (b : Tendsto k atTop (𝓝 g))
    (h : ∀ᶠ L : ℕ in atTop, ∀ [NeZero L] (s : Site L → ℝ), (∀ i, s i = 1 ∨ s i = -1) → gain u (m L) s ≤ L ^ 2 * k L) :
    Low u μ g := by
  intro g' p
  --> g' : ℝ;  p : g' > g
  --> ⊢ ∀ᶠ (L : ℕ) in atTop, ∀ [inst : NeZero L] (s : Site L → ℝ), (∀ (i : Site L), s i = 1 ∨ s i = -1) → gain u μ s ≤ ↑L ^ 2 * g'
  filter_upwards [h, (b.add (a.const_sub μ).abs).eventually_le_const (by simpa using p)] with L h l _ s hs
  --> L : ℕ
  --> h : ∀ [inst : NeZero L] (s : Site L → ℝ), (∀ (i : Site L), s i = 1 ∨ s i = -1) → gain u (m L) s ≤ ↑L ^ 2 * k L
  --> l : k L + |μ - m L| ≤ g';  s : Site L → ℝ;  hs : ∀ (i : Site L), s i = 1 ∨ s i = -1
  have := h s hs
  --> this : gain u (m L) s ≤ ↑L ^ 2 * k L
  have := spin_sum hs (μ - m L)
  --> this : (μ - m L) * ∑ i, s i ≤ ↑L ^ 2 * |μ - m L|
  grw [← l]; unfold gain at *; /-> h✝ : ∀ᶠ (L : ℕ) in atTop, ∀ [inst : NeZero L] (s : Site L → ℝ), (∀ (i : Site L), s i = 1 ∨ s i = -1) → tf abs (ham u s) + m L * ∑ x, s x ≤ ↑L ^ 2 * k L;  h : ∀ [inst : NeZero L] (s : Site L → ℝ), … → tf abs (ham u s) + m L * ∑ x, s x ≤ ↑L ^ 2 * k L;  this✝ : tf abs (ham u s) + m L * ∑ x, s x ≤ ↑L ^ 2 * k L  ⊢ tf abs (ham u s) + μ * ∑ x, s x ≤ ↑L ^ 2 * (k L + |μ - m L|) -/ linarith

theorem low_board {u : ℝ} (u0 : 0 < u) : Low u (av (stiff u)) (av fun x => √(u ^ 2 + x ^ 2)) := by
  rw [← add_zero (av fun x => √_)]
  --> ⊢ Low u (av (stiff u)) ((av fun x => √(u ^ 2 + x ^ 2)) + 0)
  refine low_of_lim (av_lim (Continuous.div (by fun_prop) (by fun_prop) fun _ => by positivity))
    ((av_lim (by fun_prop)).add (tendsto_const_div_atTop_nhds_zero_nat 4)) (.of_forall fun L _ s hs => ?_)
  --> L : ℕ;  x✝ : NeZero L;  s : Site L → ℝ;  hs : ∀ (i : Site L), s i = 1 ∨ s i = -1
  --> ⊢ gain u (avL (stiff u) L) s ≤ ↑L ^ 2 * (avL (fun x => √(u ^ 2 + x ^ 2)) L + 4 / ↑L)
  refine (board_le u0 hs).trans (le_of_eq ?_)
  --> ⊢ ↑L ^ 2 * avL (fun x => √(u ^ 2 + x ^ 2)) L + 4 * ↑L = ↑L ^ 2 * (avL (fun x => √(u ^ 2 + x ^ 2)) L + 4 / ↑L)
  have : (L : ℝ) ≠ 0 := NeZero.ne _
  field_simp

lemma Low.neg {u μ g : ℝ} (h : Low u μ g) : Low u (-μ) g := by
  intro g' p
  --> g' : ℝ;  p : g' > g
  --> ⊢ ∀ᶠ (L : ℕ) in atTop, ∀ [inst : NeZero L] (s : Site L → ℝ), (∀ (i : Site L), s i = 1 ∨ s i = -1) → gain u (-μ) s ≤ ↑L ^ 2 * g'
  filter_upwards [h ((g + g') / 2) (by linarith), (tendsto_const_div_atTop_nhds_zero_nat (16 : ℝ)).eventually_le_const
    (sub_pos.2 p)] with L h l _ s hs
  --> L : ℕ
  --> h : ∀ [inst : NeZero L] (s : Site L → ℝ), (∀ (i : Site L), s i = 1 ∨ s i = -1) → gain u μ s ≤ ↑L ^ 2 * ((g + g') / 2)
  --> l : 16 / ↑L ≤ g' - g;  s : Site L → ℝ;  hs : ∀ (i : Site L), s i = 1 ∨ s i = -1
  have a := h (fun i => -s i) fun i => by have := hs i; /-> i : Site L;  this : s i = 1 ∨ s i = -1  ⊢ -s i = 1 ∨ -s i = -1 -/ grind
  --> a : (gain u μ fun i => -s i) ≤ ↑L ^ 2 * ((g + g') / 2)
  have b : (u • diagonal s + adj L)ᵀ = u • diagonal s + adj L := by simp [adj_symm]
  have c : ham u (fun i => -s i) = cfc (fun x : ℝ => -x) (u • diagonal s + adj L) := by
    rw [cfc_neg, fid b, ham, ← diagonal_neg]; /-> ⊢ u • -diagonal s - adj L = -(u • diagonal s + adj L) -/ module
  simp only [gain, c, fcomp b, abs_neg, sum_neg_distrib] at a ⊢
  --> a : tf (fun x => |x|) (u • diagonal s + adj L) + μ * -∑ x, s x ≤ ↑L ^ 2 * ((g + g') / 2)
  --> ⊢ tf abs (ham u s) + -μ * ∑ x, s x ≤ ↑L ^ 2 * g'
  have z : (0 : ℝ) < L := Nat.cast_pos.2 (NeZero.pos L)
  rw [div_le_iff₀ z] at l
  --> l : 16 ≤ (g' - g) * ↑L
  nlinarith [flip_le u s]

lemma Low.mono {u μ g k : ℝ} (h : Low u μ g) (l : g ≤ k) : Low u μ k := fun g' p => h g' (l.trans_lt p)

/-- The energy is concave in the ion potential. -/
lemma Low.mix {u μ ν g k t : ℝ} (p : Low u μ g) (q : Low u ν k) (a : 0 ≤ t) (b : t ≤ 1) :
    Low u ((1 - t) * μ + t * ν) ((1 - t) * g + t * k) := by
  intro g' h
  --> g' : ℝ;  h : g' > (1 - t) * g + t * k
  --> ⊢ ∀ᶠ (L : ℕ) in atTop, ∀ [inst : NeZero L] (s : Site L → ℝ), (∀ (i : Site L), s i = 1 ∨ s i = -1) → gain u ((1 - t) * μ + t * ν) s ≤ ↑L ^ 2 * g'
  obtain ⟨e, e0, rfl⟩ := exists_pos_add_of_lt' h
  --> e : ℝ;  e0 : 0 < e;  h : (1 - t) * g + t * k + e > (1 - t) * g + t * k
  --> ⊢ ∀ᶠ (L : ℕ) in atTop, ∀ [inst : NeZero L] (s : Site L → ℝ), … → gain u ((1 - t) * μ + t * ν) s ≤ ↑L ^ 2 * ((1 - t) * g + t * k + e)
  filter_upwards [p (g + e) (by linarith), q (k + e) (by linarith)] with L p q _ s hs
  --> L : ℕ
  --> p : ∀ [inst : NeZero L] (s : Site L → ℝ), (∀ (i : Site L), s i = 1 ∨ s i = -1) → gain u μ s ≤ ↑L ^ 2 * (g + e)
  --> q : ∀ [inst : NeZero L] (s : Site L → ℝ), (∀ (i : Site L), s i = 1 ∨ s i = -1) → gain u ν s ≤ ↑L ^ 2 * (k + e)
  --> s : Site L → ℝ;  hs : ∀ (i : Site L), s i = 1 ∨ s i = -1
  have p := mul_le_mul_of_nonneg_left (p s hs) (sub_nonneg.2 b)
  --> p : (1 - t) * gain u μ s ≤ (1 - t) * (↑L ^ 2 * (g + e))
  have q := mul_le_mul_of_nonneg_left (q s hs) a
  --> q : t * gain u ν s ≤ t * (↑L ^ 2 * (k + e))
  unfold gain at *; linarith

lemma Low.less {u μ ν g : ℝ} (p : Low u ν g) (a : 0 ≤ μ) (b : μ < ν) : Low u μ g := by
  have z := a.trans_lt b
  --> z : 0 < ν
  convert p.neg.mix p (t := (μ + ν) / (2 * ν)) (by positivity) (div_le_one_of_le₀ (by linarith) (by linarith)) using 1 <;>
    field_simp <;> ring

lemma Low.claim {g b : ℝ} (p : Low (repulsion / 2) ionPotential g) (h : g < 2 * b) : Claim (-b) := by
  filter_upwards [p _ h, eventually_ge_atTop 2] with L p l _ ions ψ hψ
  --> L : ℕ
  --> p : ∀ [inst : NeZero L] (s : Site L → ℝ), (∀ (i : Site L), s i = 1 ∨ s i = -1) → gain (repulsion / 2) ionPotential s ≤ ↑L ^ 2 * (2 * b)
  --> l : 2 ≤ L;  ions : Finset (Site L);  ψ : Finset (Site L) → ℝ;  hψ : IsState ψ
  --> ⊢ ↑L ^ 2 * -b ≤ mean (hamiltonian ions) ψ
  linarith [p _ (spin_pm ions), (ground l ions).1 ψ hψ]

lemma board_not {b : ℝ} (h : 2 * b < av fun x => √((repulsion / 2) ^ 2 + x ^ 2)) : ¬Claim (-b) := by
  intro c
  --> c : Claim (-b)  ⊢ False
  obtain ⟨N, n⟩ := eventually_atTop.1 (c.and ((av_lim (by fun_prop)).eventually_const_lt h))
  --> N : ℕ
  --> n : ∀ (b_1 : ℕ), N ≤ b_1 → (∀ [inst : NeZero b_1] (ions : Finset (Site b_1)) (ψ : Finset (Site b_1) → ℝ), IsState ψ → ↑b_1 ^ 2 * -b ≤ mean (hamiltonian ions) ψ) ∧ 2 * b < avL (fun x => √((repulsion / 2) ^ 2 + x ^ 2)) b_1
  obtain ⟨L, e, l, m⟩ : ∃ L, Even L ∧ 2 ≤ L ∧ N ≤ L := ⟨2 * (N + 1), by simp, by omega, by omega⟩
  have : NeZero L := ⟨by omega⟩
  obtain ⟨ions, g⟩ := board e (repulsion / 2) ionPotential
  --> ions : Finset (Site L)
  --> g : gain (repulsion / 2) ionPotential (spin ions) = ↑L ^ 2 * avL (fun x => √((repulsion / 2) ^ 2 + x ^ 2)) L
  obtain ⟨ψ, p, q⟩ := (ground l ions).2
  --> ψ : Finset (Site L) → ℝ;  p : IsState ψ
  --> q : -gain (repulsion / 2) ionPotential (spin ions) / 2 = mean (hamiltonian ions) ψ
  have z : (0 : ℝ) < L ^ 2 := by positivity
  linarith [(n L m).1 ions ψ p, mul_lt_mul_of_pos_left (n L m).2 z]
end
end FK

/-! ## The checkerboard's energy in terms of the arithmetic-geometric mean -/
namespace FK
section
open Real intervalIntegral

/-- `g w = w f'(w)`, with `f` continuously differentiable. -/
def Th (f g : ℝ → ℝ) := ∃ d : ℝ → ℝ, Continuous d ∧ (∀ w, HasDerivAt f (d w) w) ∧ ∀ w, g w = w * d w

variable {f g h k : ℝ → ℝ}

lemma Th.c1 (p : Th f g) : Continuous f := by
  obtain ⟨d, -, b, -⟩ := p
  --> d : ℝ → ℝ;  b : ∀ (w : ℝ), HasDerivAt f (d w) w
  exact continuous_iff_continuousAt.2 fun w => (b w).continuousAt

lemma Th.c2 (p : Th f g) : Continuous g := by
  obtain ⟨d, a, -, c⟩ := p
  --> d : ℝ → ℝ;  a : Continuous d;  c : ∀ (w : ℝ), g w = w * d w
  rw [funext c]; /-> ⊢ Continuous fun x => x * d x -/ fun_prop

lemma Th.eq (p : Th f g) (e : ∀ w, g w = h w) : Th f h := funext e ▸ p

lemma thc (c : ℝ) : Th (fun _ => c) fun _ => 0 :=
  ⟨fun _ => 0, continuous_const, fun w => hasDerivAt_const w c, by simp⟩

lemma thx : Th (fun w => w) fun w => w := ⟨fun _ => 1, continuous_const, fun w => hasDerivAt_id w, by simp⟩

lemma Th.add (p : Th f g) (q : Th h k) : Th (fun w => f w + h w) fun w => g w + k w := by
  obtain ⟨d, a, b, c⟩ := p
  --> d : ℝ → ℝ;  a : Continuous d;  b : ∀ (w : ℝ), HasDerivAt f (d w) w;  c : ∀ (w : ℝ), g w = w * d w
  obtain ⟨d', a', b', c'⟩ := q
  --> d' : ℝ → ℝ;  a' : Continuous d';  b' : ∀ (w : ℝ), HasDerivAt h (d' w) w
  --> c' : ∀ (w : ℝ), k w = w * d' w
  exact ⟨_, by fun_prop, fun w => (b w).add (b' w), fun w => by simp only [c, c']; /-> w : ℝ  ⊢ w * d w + w * d' w = w * (d w + d' w) -/ ring⟩

lemma Th.sub (p : Th f g) (q : Th h k) : Th (fun w => f w - h w) fun w => g w - k w := by
  obtain ⟨d, a, b, c⟩ := p
  --> d : ℝ → ℝ;  a : Continuous d;  b : ∀ (w : ℝ), HasDerivAt f (d w) w;  c : ∀ (w : ℝ), g w = w * d w
  obtain ⟨d', a', b', c'⟩ := q
  --> d' : ℝ → ℝ;  a' : Continuous d';  b' : ∀ (w : ℝ), HasDerivAt h (d' w) w
  --> c' : ∀ (w : ℝ), k w = w * d' w
  exact ⟨_, by fun_prop, fun w => (b w).sub (b' w), fun w => by simp only [c, c']; /-> w : ℝ  ⊢ w * d w - w * d' w = w * (d w - d' w) -/ ring⟩

lemma Th.mul (p : Th f g) (q : Th h k) : Th (fun w => f w * h w) fun w => g w * h w + f w * k w := by
  have := p.c1; have := q.c1
  --> this✝ : Continuous f;  this : Continuous h
  obtain ⟨d, a, b, c⟩ := p
  --> d : ℝ → ℝ;  a : Continuous d;  b : ∀ (w : ℝ), HasDerivAt f (d w) w;  c : ∀ (w : ℝ), g w = w * d w
  obtain ⟨d', a', b', c'⟩ := q
  --> d' : ℝ → ℝ;  a' : Continuous d';  b' : ∀ (w : ℝ), HasDerivAt h (d' w) w
  --> c' : ∀ (w : ℝ), k w = w * d' w
  exact ⟨_, by fun_prop, fun w => (b w).mul (b' w), fun w => by simp only [c, c']; /-> w : ℝ  ⊢ w * d w * h w + f w * (w * d' w) = w * (d w * h w + f w * d' w) -/ ring⟩

lemma Th.div (p : Th f g) (q : Th h k) (z : ∀ w, 0 < h w) :
    Th (fun w => f w / h w) fun w => (g w * h w - f w * k w) / h w ^ 2 := by
  have := p.c1; have := q.c1
  --> this✝ : Continuous f;  this : Continuous h
  obtain ⟨d, a, b, c⟩ := p
  --> d : ℝ → ℝ;  a : Continuous d;  b : ∀ (w : ℝ), HasDerivAt f (d w) w;  c : ∀ (w : ℝ), g w = w * d w
  obtain ⟨d', a', b', c'⟩ := q
  --> d' : ℝ → ℝ;  a' : Continuous d';  b' : ∀ (w : ℝ), HasDerivAt h (d' w) w
  --> c' : ∀ (w : ℝ), k w = w * d' w
  refine ⟨_, ?_, fun w => (b w).div (b' w) (z w).ne', fun w => by simp only [c, c']; /-> w : ℝ  ⊢ (w * d w * h w - f w * (w * d' w)) / h w ^ 2 = w * ((d w * h w - f w * d' w) / h w ^ 2) -/ ring⟩
  --> ⊢ Continuous fun w => (d w * h w - f w * d' w) / h w ^ 2
  exact Continuous.div (by fun_prop) (by fun_prop) fun w => (pow_pos (z w) 2).ne'

lemma Th.root (p : Th f g) (z : ∀ w, 0 < f w) : Th (fun w => √(f w)) fun w => g w / (2 * √(f w)) := by
  have := p.c1
  --> this : Continuous f
  obtain ⟨d, a, b, c⟩ := p
  --> d : ℝ → ℝ;  a : Continuous d;  b : ∀ (w : ℝ), HasDerivAt f (d w) w;  c : ∀ (w : ℝ), g w = w * d w
  refine ⟨_, ?_, fun w => (b w).sqrt (z w).ne', fun w => by simp only [c]; /-> w : ℝ  ⊢ w * d w / (2 * √(f w)) = w * (d w / (2 * √(f w))) -/ ring⟩
  --> ⊢ Continuous fun w => d w / (2 * √(f w))
  exact a.div (by fun_prop) fun w => by have := z w; /-> w : ℝ;  this : 0 < f w  ⊢ 2 * √(f w) ≠ 0 -/ positivity

lemma Th.comp (p : Th f g) (q : Th h fun w => k w * h w) : Th (fun w => f (h w)) fun w => k w * g (h w) := by
  have := q.c1
  --> this : Continuous h
  obtain ⟨d, a, b, c⟩ := p
  --> d : ℝ → ℝ;  a : Continuous d;  b : ∀ (w : ℝ), HasDerivAt f (d w) w;  c : ∀ (w : ℝ), g w = w * d w
  obtain ⟨d', a', b', c'⟩ := q
  --> d' : ℝ → ℝ;  a' : Continuous d';  b' : ∀ (w : ℝ), HasDerivAt h (d' w) w
  --> c' : ∀ (w : ℝ), (fun w => k w * h w) w = w * d' w
  exact ⟨fun w => d (h w) * d' w, by fun_prop, fun w => (b _).comp w (b' w),
    fun w => by simp only [c]; /-> w : ℝ  ⊢ k w * (h w * d (h w)) = w * (d (h w) * d' w) -/ linear_combination d (h w) * c' w⟩

lemma Th.const (p : Th f g) (z : ∀ w, g w = 0) (w : ℝ) : f w = f 0 := by
  obtain ⟨d, a, b, c⟩ := p
  --> d : ℝ → ℝ;  a : Continuous d;  b : ∀ (w : ℝ), HasDerivAt f (d w) w;  c : ∀ (w : ℝ), g w = w * d w
  have : d = 0 := a.ext_on (dense_compl_singleton 0) continuous_const fun w (h : w ≠ 0) => by
    --> h : w ≠ 0  ⊢ d w = 0 w
    simpa [c, h] using z w
  exact is_const_of_deriv_eq_zero (fun w => (b w).differentiableAt) (fun w => by simp [(b w).deriv, this]) _ _

/-- The mean over an angle. -/
noncomputable def ang (f : ℝ → ℝ) (w : ℝ) := ∫ t in 0..1, f (w * cos (π * t))

@[simp] lemma ang_zero : ang f 0 = f 0 := by simp [ang]

lemma ii (c : Continuous f) (a b : ℝ) : IntervalIntegrable f MeasureTheory.volume a b :=
  c.intervalIntegrable a b

lemma ang_sub (a : Continuous f) (b : Continuous g) (w : ℝ) : ang (fun v => f v - g v) w = ang f w - ang g w :=
  integral_sub (ii (by fun_prop) _ _) (ii (by fun_prop) _ _)

lemma Th.avg (p : Th f g) : Th (ang f) (ang g) := by
  have := p.c1
  --> this : Continuous f
  obtain ⟨d, a, b, c⟩ := p
  --> d : ℝ → ℝ;  a : Continuous d;  b : ∀ (w : ℝ), HasDerivAt f (d w) w;  c : ∀ (w : ℝ), g w = w * d w
  have k : Continuous fun p : ℝ × ℝ => d (p.1 * cos (π * p.2)) * cos (π * p.2) := by fun_prop
  refine ⟨fun w => ∫ t in 0..1, d (w * cos (π * t)) * cos (π * t),
    continuous_parametric_intervalIntegral_of_continuous' k _ _, fun w => ?_, fun w => ?_⟩
  --> w : ℝ  ⊢ HasDerivAt (ang f) ((fun w => ∫ (t : ℝ) in 0..1, d (w * cos (π * t)) * cos (π * t)) w) w
  · obtain ⟨C, h⟩ := ((isCompact_closedBall w 1).prod (isCompact_uIcc (a := (0 : ℝ)) (b := 1))).exists_bound_of_continuousOn
      k.continuousOn
    --> C : ℝ;  h : ∀ x ∈ Metric.closedBall w 1 ×ˢ Set.uIcc 0 1, ‖d (x.1 * cos (π * x.2)) * cos (π * x.2)‖ ≤ C
    exact (hasDerivAt_integral_of_dominated_loc_of_deriv_le (F := fun w t => f (w * cos (π * t)))
      (F' := fun w t => d (w * cos (π * t)) * cos (π * t)) (bound := fun _ => C) (a := 0) (b := 1)
      (Metric.closedBall_mem_nhds w one_pos) (.of_forall fun _ => Continuous.aestronglyMeasurable (by fun_prop))
      (ii (by fun_prop) _ _) (Continuous.aestronglyMeasurable (by fun_prop))
      (.of_forall fun t p x q => h (x, t) ⟨q, Set.uIoc_subset_uIcc p⟩) intervalIntegrable_const
      (.of_forall fun t _ x _ => (b _).comp x (hasDerivAt_mul_const _))).2
  --> w : ℝ  ⊢ ang g w = w * (fun w => ∫ (t : ℝ) in 0..1, d (w * cos (π * t)) * cos (π * t)) w
  · simp only [ang, c, mul_assoc, integral_const_mul, mul_comm (d _)]

lemma Th.parts (p : Th f g) (e : ∀ v, h v = v ^ 2 * (2 * f v + g v)) (w : ℝ) :
    ang h w = w ^ 2 * (ang f w + ang g w) := by
  have := p.c1; have := p.c2
  --> this✝ : Continuous f;  this : Continuous g
  obtain ⟨d, a, b, c⟩ := p
  --> d : ℝ → ℝ;  a : Continuous d;  b : ∀ (w : ℝ), HasDerivAt f (d w) w;  c : ∀ (w : ℝ), g w = w * d w
  simp only [ang, e]
  --> ⊢ ∫ (t : ℝ) in 0..1, (w * cos (π * t)) ^ 2 * (2 * f (w * cos (π * t)) + g (w * cos (π * t))) = w ^ 2 * ((∫ (t : ℝ) in 0..1, f (w * cos (π * t))) + ∫ (t : ℝ) in 0..1, g (w * cos (π * t)))
  rw [← integral_add (ii (by fun_prop) _ _) (ii (by fun_prop) _ _), ← integral_const_mul, ← sub_eq_zero,
    ← integral_sub (ii (by fun_prop) _ _) (ii (by fun_prop) _ _),
    integral_eq_sub_of_hasDerivAt (f := fun t => w ^ 2 / π * (sin (π * t) * cos (π * t) * f (w * cos (π * t))))
      (fun t _ => ?_) (ii (by fun_prop) _ _)]
  --> ⊢ w ^ 2 / π * (sin (π * 1) * cos (π * 1) * f (w * cos (π * 1))) - w ^ 2 / π * (sin (π * 0) * cos (π * 0) * f (w * cos (π * 0))) = 0
  · simp
  --> t : ℝ;  x✝ : t ∈ Set.uIcc 0 1
  --> ⊢ HasDerivAt (fun t => w ^ 2 / π * (sin (π * t) * cos (π * t) * f (w * cos (π * t)))) (… - w ^ 2 * (f (w * cos (π * t)) + g (w * cos (π * t)))) t
  have i := (hasDerivAt_id' t).const_mul π
  --> i : HasDerivAt (fun y => π * y) (π * 1) t
  refine (((i.sin.fun_mul i.cos).fun_mul ((b _).comp t (i.cos.const_mul w))).const_mul _).congr_deriv ?_
  --> ⊢ w ^ 2 / π * ((cos (π * t) * (π * 1) * cos (π * t) + sin (π * t) * (-sin (π * t) * (π * 1))) * (f ∘ fun y => w * cos (π * y)) t + sin (π * t) * cos (π * t) * (d (w * cos (π * t)) * (w * (-sin (π * t) * (π * 1))))) = … - …
  have := sin_sq (π * t)
  --> this : sin (π * t) ^ 2 = 1 - cos (π * t) ^ 2
  simp only [c, Function.comp]
  --> ⊢ w ^ 2 / π * (… * f (w * cos (π * t)) + …) = (w * cos (π * t)) ^ 2 * (2 * f (w * cos (π * t)) + w * cos (π * t) * d (w * cos (π * t))) - w ^ 2 * (f (w * cos (π * t)) + w * cos (π * t) * d (w * cos (π * t)))
  generalize f _ = x; generalize d _ = y
  --> x y : ℝ
  --> ⊢ w ^ 2 / π * (… * x + sin (π * t) * cos (π * t) * (y * (w * (-sin (π * t) * (π * 1))))) = (w * cos (π * t)) ^ 2 * (2 * x + w * cos (π * t) * y) - w ^ 2 * (x + w * cos (π * t) * y)
  field_simp; /-> ⊢ w ^ 2 * ((cos (π * t) ^ 2 + -sin (π * t) ^ 2) * x + -(w * cos (π * t) * sin (π * t) ^ 2 * y)) = w ^ 2 * (cos (π * t) ^ 2 * (x * 2 + w * cos (π * t) * y) - (x + w * cos (π * t) * y)) -/ grind

noncomputable def hyp (v : ℝ) := √(1 + v * v)
/-- The complete elliptic integrals with parameter `-v²`, divided by `π / 2`. -/
noncomputable def eE := ang hyp
noncomputable def eK := ang fun v => 1 / hyp v
noncomputable def eD (v : ℝ) := eE v / (1 + v * v)

lemma opos (v : ℝ) : 0 < 1 + v * v := by nlinarith
lemma hyp_pos (v : ℝ) : 0 < hyp v := sqrt_pos.2 (opos v)
lemma hyp_sq (v : ℝ) : v * v = hyp v ^ 2 - 1 := by rw [hyp, sq_sqrt (opos v).le]; /-> ⊢ v * v = 1 + v * v - 1 -/ ring
lemma tho : Th (fun v => 1 + v * v) fun v => 2 * (v * v) := ((thc 1).add (thx.mul thx)).eq fun _ => by ring

lemma th_hyp : Th hyp fun v => hyp v - 1 / hyp v := (tho.root opos).eq fun v => by
  --> ⊢ 2 * (v * v) / (2 * √(1 + v * v)) = hyp v - 1 / hyp v
  have := hyp_pos v
  --> this : 0 < hyp v
  rw [← hyp, hyp_sq]; /-> ⊢ 2 * (hyp v ^ 2 - 1) / (2 * hyp v) = hyp v - 1 / hyp v -/ field_simp

lemma th_inv : Th (fun v => 1 / hyp v) fun v => (1 / hyp v) ^ 3 - 1 / hyp v :=
  ((thc 1).div th_hyp hyp_pos).eq fun v => by have := hyp_pos v; field_simp; /-> this : 0 < hyp v  ⊢ 0 * hyp v ^ 2 - (hyp v ^ 2 - 1) = 1 - hyp v ^ 2 -/ ring

lemma thE : Th eE fun v => eE v - eK v := th_hyp.avg.eq (ang_sub th_hyp.c1 th_inv.c1)

lemma eD_eq : (ang fun v => (1 / hyp v) ^ 3) = eD := by
  ext w
  --> w : ℝ  ⊢ ang (fun v => (1 / hyp v) ^ 3) w = eD w
  have c := th_inv.c1.fun_pow 3
  --> c : Continuous fun i => (1 / hyp i) ^ 3
  have := th_inv.parts (h := fun v => hyp v - (1 / hyp v) ^ 3) (fun v => by
    --> v : ℝ  ⊢ hyp v - (1 / hyp v) ^ 3 = v ^ 2 * (2 * (1 / hyp v) + ((1 / hyp v) ^ 3 - 1 / hyp v))
    have := hyp_pos v; rw [sq v, hyp_sq]; field_simp; ring) w
  --> this : ang (fun v => hyp v - (1 / hyp v) ^ 3) w = w ^ 2 * (ang (fun v => 1 / hyp v) w + ang (fun v => (1 / hyp v) ^ 3 - 1 / hyp v) w)
  rw [ang_sub th_hyp.c1 c, ang_sub c th_inv.c1] at this
  --> this : ang hyp w - ang (fun i => (1 / hyp i) ^ 3) w = w ^ 2 * (ang (fun v => 1 / hyp v) w + (ang (fun i => (1 / hyp i) ^ 3) w - ang (fun v => 1 / hyp v) w))
  rw [eD, eE, eq_div_iff (opos w).ne']; /-> ⊢ ang (fun v => (1 / hyp v) ^ 3) w * (1 + w * w) = ang hyp w -/ linarith

lemma thK : Th eK fun v => eD v - eK v := th_inv.avg.eq fun v => by
  --> ⊢ ang (fun v => (1 / hyp v) ^ 3 - 1 / hyp v) v = eD v - eK v
  rw [ang_sub (th_inv.c1.fun_pow 3) th_inv.c1, eD_eq, eK]

@[simp] lemma eE0 : eE 0 = 1 := by simp [eE, hyp]
@[simp] lemma eK0 : eK 0 = 1 := by simp [eK, hyp]

lemma e_bounds (v : ℝ) : (1 ≤ eE v ∧ eE v ≤ hyp v) ∧ 1 / hyp v ≤ eK v ∧ eK v ≤ 1 := by
  have m {f : ℝ → ℝ} (c : Continuous f) {a b : ℝ} (h : ∀ t, a ≤ f (v * cos t) ∧ f (v * cos t) ≤ b) :
      a ≤ ang f v ∧ ang f v ≤ b := by
    have i := ii (f := fun t => f (v * cos (π * t))) (by fun_prop) 0 1
    --> i : IntervalIntegrable (fun t => f (v * cos (π * t))) MeasureTheory.volume 0 1
    constructor
    --> ⊢ a ≤ ang f v
    · simpa [ang] using integral_mono_on zero_le_one intervalIntegrable_const i fun t _ => (h (π * t)).1
    --> ⊢ ang f v ≤ b
    · simpa [ang] using integral_mono_on zero_le_one i intervalIntegrable_const fun t _ => (h (π * t)).2
  have h t : 1 ≤ hyp (v * cos t) ∧ hyp (v * cos t) ≤ hyp v :=
    ⟨one_le_sqrt.2 (by nlinarith [mul_self_nonneg (v * cos t)]), sqrt_le_sqrt (by nlinarith [cos_sq_le_one t, mul_self_nonneg v])⟩
  exact ⟨m th_hyp.c1 h, m th_inv.c1 fun t =>
    ⟨one_div_le_one_div_of_le (hyp_pos _) (h t).2, div_le_one_of_le₀ (h t).1 (hyp_pos _).le⟩⟩

lemma eK_pos (v : ℝ) : 0 < eK v := (one_div_pos.2 (hyp_pos v)).trans_le (e_bounds v).2.1

/-- Legendre's differential equations have only one regular solution. -/
lemma e_unique (p : Th f fun v => g v / (1 + v * v) - f v) (q : Th g fun v => g v - f v)
    (a : f 0 = 1) (b : g 0 = 1) (v : ℝ) : f v = eK v ∧ g v = eE v := by
  have w := ((thK.mul q).sub (thE.mul p)).const fun v => by unfold eD; /-> ⊢ (eE v / (1 + v * v) - eK v) * g v + eK v * (g v - f v) - ((eE v - eK v) * f v + eE v * (g v / (1 + v * v) - f v)) = 0 -/ ring
  --> w : ∀ (w : ℝ), eK w * g w - eE w * f w = eK 0 * g 0 - eE 0 * f 0
  simp only [a, b, eE0, eK0, sub_self] at w
  --> w : ∀ (w : ℝ), eK w * g w - eE w * f w = 0
  have r := (p.div thK eK_pos).const (fun v => by
    --> ⊢ ((g v / (1 + v * v) - f v) * eK v - f v * (eD v - eK v)) / eK v ^ 2 = 0
    unfold eD; generalize 1 + v * v = z; linear_combination w v / z / eK v ^ 2) v
  --> r : f v / eK v = f 0 / eK 0
  simp only [a, eK0, div_one, div_eq_one_iff_eq (eK_pos v).ne'] at r
  --> r : f v = eK v
  exact ⟨r, mul_left_cancel₀ (eK_pos v).ne' (by linear_combination w v + eE v * r)⟩

/-- Landen's transformation. -/
lemma landen (v : ℝ) : let t := √(hyp v); let x := (t * t - 1) / (2 * t)
    eK x / t = eK v ∧ t * (2 * eE x - eK x) = eE v := by
  let t v := √(hyp v)
  have p v : 0 < t v := sqrt_pos.2 (hyp_pos v)
  have s v : hyp v = t v ^ 2 := (sq_sqrt (hyp_pos v).le).symm
  have z : t 0 = 1 := by simp [t, hyp]
  have a : Th t fun v => (hyp v - 1 / hyp v) / (2 * t v) := th_hyp.root hyp_pos
  rw [show √(hyp v) = t v from rfl]
  --> ⊢ let t := t v; let x := (t * t - 1) / (2 * t); eK x / t = eK v ∧ t * (2 * eE x - eK x) = eE v
  clear_value t
  have b : Th (fun v => (t v * t v - 1) / (2 * t v))
      fun v => (t v ^ 2 + 1) ^ 2 / (2 * t v ^ 4) * ((t v * t v - 1) / (2 * t v)) :=
    (((a.mul a).sub (thc 1)).div ((thc 2).mul a) fun v => mul_pos two_pos (p v)).eq fun v => by
      --> ⊢ (((hyp v - 1 / hyp v) / (2 * t v) * t v + t v * ((hyp v - 1 / hyp v) / (2 * t v)) - 0) * (2 * t v) - (t v * t v - 1) * (0 * t v + 2 * ((hyp v - 1 / hyp v) / (2 * t v)))) / (2 * t v) ^ 2 = (t v ^ 2 + 1) ^ 2 / (2 * t v ^ 4) * ((t v * t v - 1) / (2 * t v))
      have := p v; rw [s]; field_simp; /-> this : 0 < t v  ⊢ t v ^ 2 * ((t v ^ 4 - 1) * (1 + 1) - t v ^ 2 * 2 * 0) - (t v ^ 2 - 1) * (t v ^ 4 * 0 + (t v ^ 4 - 1)) = (t v ^ 2 - 1) * (t v ^ 2 + 1) ^ 2 -/ ring
  have c v : 1 + v * v = t v ^ 4 := by rw [hyp_sq, s]; /-> ⊢ 1 + ((t v ^ 2) ^ 2 - 1) = t v ^ 4 -/ ring
  have d v : eD ((t v * t v - 1) / (2 * t v)) = eE ((t v * t v - 1) / (2 * t v)) / ((t v ^ 2 + 1) / (2 * t v)) ^ 2 := by
    have := p v; unfold eD; congr 1; field_simp; /-> this : 0 < t v  ⊢ t v ^ 2 * 2 ^ 2 + (t v ^ 2 - 1) ^ 2 = (t v ^ 2 + 1) ^ 2 -/ ring
  refine e_unique (((thK.comp b).div a p).eq fun v => ?_)
    ((a.mul (((thc 2).mul (thE.comp b)).sub (thK.comp b))).eq fun v => ?_) (by simp [z]) (by norm_num [z]) v
  --> ⊢ ((t v ^ 2 + 1) ^ 2 / (2 * t v ^ 4) * (eD ((t v * t v - 1) / (2 * t v)) - eK ((t v * t v - 1) / (2 * t v))) * t v - eK ((t v * t v - 1) / (2 * t v)) * ((hyp v - 1 / hyp v) / (2 * t v))) / t v ^ 2 = t v * (2 * eE ((t v * t v - 1) / (2 * t v)) - eK ((t v * t v - 1) / (2 * t v))) / (1 + v * v) - eK ((t v * t v - 1) / (2 * t v)) / t v
  all_goals
    have := p v
    simp only [d, c v, s]
    generalize eE _ = x; generalize eK _ = y
    field_simp; ring

/-- Clausen's formula and two of its neighbours. -/
lemma clausen (v : ℝ) : let w := 2 * v * hyp v
    ang eK w = eK v ^ 2 ∧ (1 + 2 * (v * v)) * ang eD w = 2 * eK v * eE v - eK v ^ 2 ∧
    ang eE w = (eE v - eK v) ^ 2 + eE v ^ 2 := by
  obtain ⟨g, thD, G⟩ : ∃ g, Th eD g ∧ ∀ v, eE v - eK v - g v = v ^ 2 * (2 * eD v + g v) :=
    ⟨_, thE.div tho opos, fun v => by have := opos v; unfold eD; field_simp; /-> this : 0 < 1 + v * v  ⊢ (eE v - eK v) * (1 + v ^ 2) ^ 2 - ((eE v - eK v) * (1 + v ^ 2) - eE v * v ^ 2 * 2) = v ^ 2 * (eE v * (1 + v ^ 2) * 2 + ((eE v - eK v) * (1 + v ^ 2) - eE v * v ^ 2 * 2)) -/ ring⟩
  let w v := 2 * v * hyp v
  have W : Th w fun v => (1 + 2 * (v * v)) / (1 + v * v) * w v := (((thc 2).mul thx).mul th_hyp).eq fun v => by
    --> ⊢ (0 * v + 2 * v) * hyp v + 2 * v * (hyp v - 1 / hyp v) = (1 + 2 * (v * v)) / (1 + v * v) * w v
    have := hyp_pos v; simp only [w, hyp_sq v, add_sub_cancel]; field_simp; /-> this : 0 < hyp v  ⊢ v * ((0 + 2) * hyp v ^ 2 + 2 * (hyp v ^ 2 - 1)) = v * 2 * (1 + 2 * (hyp v ^ 2 - 1)) -/ ring
  have w0 : w 0 = 0 := by simp [w]
  have w2 v : w v * w v = (1 + 2 * (v * v)) ^ 2 - 1 := by unfold w; /-> ⊢ 2 * v * hyp v * (2 * v * hyp v) = (1 + 2 * (v * v)) ^ 2 - 1 -/ linear_combination -4 * v ^ 2 * hyp_sq v
  rw [show 2 * v * hyp v = w v from rfl]
  --> ⊢ let w := w v; …
  clear_value w
  have e := (thE.avg.eq (ang_sub thE.c1 thK.c1)).comp W
  --> e : Th (fun w_1 => ang eE (w w_1)) fun w_1 => (1 + 2 * (w_1 * w_1)) / (1 + w_1 * w_1) * (ang eE (w w_1) - ang eK (w w_1))
  have k := (thK.avg.eq (ang_sub thD.c1 thK.c1)).comp W
  --> k : Th (fun w_1 => ang eK (w w_1)) fun w_1 => (1 + 2 * (w_1 * w_1)) / (1 + w_1 * w_1) * (ang eD (w w_1) - ang eK (w w_1))
  have d := ((thc 1).add ((thc 2).mul (thx.mul thx))).mul
    ((thD.avg.eq (h := fun w => (ang eE w - ang eK w - w * w * ang eD w) / (1 + w * w)) fun w => by
      --> W : Th w✝ fun v => (1 + 2 * (v * v)) / (1 + v * v) * w✝ v;  w0 : w✝ 0 = 0
      --> w2 : ∀ (v : ℝ), w✝ v * w✝ v = (1 + 2 * (v * v)) ^ 2 - 1
      --> e : Th (fun w => ang eE (w✝ w)) fun w => (1 + 2 * (w * w)) / (1 + w * w) * (ang eE (w✝ w) - ang eK (w✝ w))
      --> k : Th (fun w => ang eK (w✝ w)) fun w => (1 + 2 * (w * w)) / (1 + w * w) * (ang eD (w✝ w) - ang eK (w✝ w))
      --> w : ℝ  ⊢ ang g w = (ang eE w - ang eK w - w * w * ang eD w) / (1 + w * w)
      have := thD.parts G w
      --> this : ang (fun v => eE v - eK v - g v) w = w ^ 2 * (ang eD w + ang g w)
      rw [ang_sub thE.c2 thD.c2, ang_sub thE.c1 thK.c1] at this
      --> this : ang eE w - ang eK w - ang g w = w ^ 2 * (ang eD w + ang g w)
      rw [eq_div_iff (opos w).ne']; linarith).comp W)
  --> d : Th (fun w_1 => (1 + 2 * (w_1 * w_1)) * ang eD (w w_1)) fun w_1 => (0 + (0 * (w_1 * w_1) + 2 * (w_1 * w_1 + w_1 * w_1))) * ang eD (w w_1) + (1 + 2 * (w_1 * w_1)) * ((1 + 2 * (w_1 * w_1)) / (1 + w_1 * w_1) * ((ang eE (w w_1) - ang eK (w w_1) - w w_1 * w w_1 * ang eD (w w_1)) / (1 + w w_1 * w w_1)))
  let p v := ang eK (w v)
  let q v := 1 / 2 * ((1 + 2 * (v * v)) * ang eD (w v) + ang eK (w v))
  let r v := 1 / 2 * ((1 + 2 * (v * v)) * ang eD (w v) + ang eE (w v))
  obtain ⟨P, Q, R⟩ : Th p (fun v => 2 * q v / (1 + v * v) - 2 * p v) ∧ Th q (fun v => r v / (1 + v * v) - p v) ∧
      Th r (fun v => 2 * r v - 2 * q v) := by
    refine ⟨k.eq ?_, ((thc _).mul (d.add k)).eq ?_, ((thc _).mul (d.add e)).eq ?_⟩ <;> intro v <;>
      simp only [p, q, r, w2] <;> simp only [add_sub_cancel, ← sq] <;> field_simp <;> ring
  have z : p 0 = 1 ∧ q 0 = 1 ∧ r 0 = 1 := by norm_num [p, q, r, w0, eD]
  suffices p v = eK v ^ 2 ∧ q v = eK v * eE v ∧ r v = eE v ^ 2 by
    --> this : p v = eK v ^ 2 ∧ q v = eK v * eE v ∧ r v = eE v ^ 2
    obtain ⟨a, b, c⟩ := this
    --> a : p v = eK v ^ 2;  b : q v = eK v * eE v;  c : r v = eE v ^ 2
    simp only [p, q, r] at a b c ⊢
    --> a : ang eK (w v) = eK v ^ 2
    --> b : 1 / 2 * ((1 + 2 * (v * v)) * ang eD (w v) + ang eK (w v)) = eK v * eE v
    --> c : 1 / 2 * ((1 + 2 * (v * v)) * ang eD (w v) + ang eE (w v)) = eE v ^ 2
    --> ⊢ ang eK (w v) = eK v ^ 2 ∧ (1 + 2 * (v * v)) * ang eD (w v) = 2 * eK v * eE v - eK v ^ 2 ∧ ang eE (w v) = (eE v - eK v) ^ 2 + eE v ^ 2
    exact ⟨a, by linarith, by linarith⟩
  clear_value p q r
  have a := ((P.mul R).sub (Q.mul Q)).const fun v => by ring
  --> a : ∀ (w : ℝ), p w * r w - q w * q w = p 0 * r 0 - q 0 * q 0
  have b := (((P.mul (thE.mul thE)).add (R.mul (thK.mul thK))).sub ((thc 2).mul (Q.mul (thK.mul thE)))).const
    fun v => by unfold eD; /-> ⊢ (2 * q v / (1 + v * v) - 2 * p v) * (eE v * eE v) + p v * ((eE v - eK v) * eE v + eE v * (eE v - eK v)) + ((2 * r v - 2 * q v) * (eK v * eK v) + r v * ((eE v / (1 + v * v) - eK v) * eK v + eK v * (eE v / (1 + v * v) - eK v))) - (0 * (q v * (eK v * eE v)) + 2 * ((r v / (1 + v * v) - p v) * (eK v * eE v) + q v * ((eE v / (1 + v * v) - eK v) * eE v + eK v * (eE v - eK v)))) = 0 -/ ring
  --> b : ∀ (w : ℝ), p w * (eE w * eE w) + r w * (eK w * eK w) - 2 * (q w * (eK w * eE w)) = p 0 * (eE 0 * eE 0) + r 0 * (eK 0 * eK 0) - 2 * (q 0 * (eK 0 * eE 0))
  simp only [z, eE0, eK0] at a b
  --> a : ∀ (w : ℝ), p w * r w - q w * q w = 1 * 1 - 1 * 1
  --> b : ∀ (w : ℝ), … = 1 * (1 * 1) + 1 * (1 * 1) - 2 * (1 * (1 * 1))
  have c v : p v * eE v - q v * eK v = 0 := sq_eq_zero_iff.1 (by linear_combination p v * b v - eK v ^ 2 * a v)
  have n := (eK_pos v).ne'
  --> n : eK v ≠ 0
  have m := (P.div (thK.mul thK) fun v => mul_pos (eK_pos v) (eK_pos v)).const (fun v => by
    --> n : eK v✝ ≠ 0
    --> ⊢ ((2 * q v / (1 + v * v) - 2 * p v) * (eK v * eK v) - p v * ((eD v - eK v) * eK v + eK v * (eD v - eK v))) / (eK v * eK v) ^ 2 = 0
    unfold eD; generalize 1 + v * v = z; linear_combination -2 * eK v * c v / z / (eK v * eK v) ^ 2) v
  --> m : p v / (eK v * eK v) = p 0 / (eK 0 * eK 0)
  simp only [z, eK0, mul_one, div_one, div_eq_one_iff_eq (mul_ne_zero n n)] at m
  --> m : p v = eK v * eK v
  have l : q v = eK v * eE v := mul_left_cancel₀ n (by linear_combination -c v + eE v * m)
  have a := a v
  --> a : p v * r v - q v * q v = 1 * 1 - 1 * 1
  rw [m, l] at a
  --> a : eK v * eK v * r v - eK v * eE v * (eK v * eE v) = 1 * 1 - 1 * 1
  exact ⟨by rw [m, sq], l, mul_left_cancel₀ (mul_ne_zero n n) (by linear_combination a)⟩

/-- Rotating the Brillouin zone by 45 degrees. -/
lemma av_rot (c : Continuous f) (e : ∀ x, f (-x) = f x) (w : ℝ) : av (fun x => f (w * x / 4)) = ang (ang f) w := by
  have swap {F : ℝ → ℝ → ℝ} (c : Continuous F.uncurry) :
      ∫ x in 0..1, ∫ y in 0..1, F x y = ∫ y in 0..1, ∫ x in 0..1, F x y := by
    simp only [integral_of_le zero_le_one, ← MeasureTheory.integral_Icc_eq_integral_Ioc]
    --> ⊢ ∫ (x : ℝ) in Set.Icc 0 1, ∫ (y : ℝ) in Set.Icc 0 1, F x y ∂MeasureTheory.volume ∂MeasureTheory.volume = ∫ (y : ℝ) in Set.Icc 0 1, ∫ (x : ℝ) in Set.Icc 0 1, F x y ∂MeasureTheory.volume ∂MeasureTheory.volume
    refine MeasureTheory.integral_integral_swap ?_
    --> ⊢ MeasureTheory.Integrable (Function.uncurry F) ((MeasureTheory.volume.restrict (Set.Icc 0 1)).prod (MeasureTheory.volume.restrict (Set.Icc 0 1)))
    rw [MeasureTheory.Measure.prod_restrict]
    --> ⊢ MeasureTheory.Integrable (Function.uncurry F) ((MeasureTheory.volume.prod MeasureTheory.volume).restrict (Set.Icc 0 1 ×ˢ Set.Icc 0 1))
    exact c.continuousOn.integrableOn_compact (isCompact_Icc.prod isCompact_Icc)
  have shift {g : ℝ → ℝ} (p : ∀ x, g (x + 1) = g x) (a : ℝ) : ∫ x in 0..1, g x = ∫ x in 0..1, g (x + a) := by
    simpa [add_comm] using Function.Periodic.intervalIntegral_add_eq (f := g) p 0 a
  calc _ = ∫ x in 0..1, ∫ y in 0..1, f (w * band x (y + x) / 4) :=
        integral_congr fun x _ => shift (fun y => by simp [band, mul_add]) x
    _ = ∫ y in 0..1, ∫ x in 0..1, f (w * band x (y + x) / 4) := swap (by unfold band; /-> ⊢ Continuous (Function.uncurry fun x y => f (w * (2 * cos (2 * π * x) + 2 * cos (2 * π * (y + x))) / 4)) -/ fun_prop)
    _ = _ := integral_congr fun y _ => ?_
  --> y : ℝ;  x✝ : y ∈ Set.uIcc 0 1
  --> ⊢ ∫ (x : ℝ) in 0..1, f (w * band x (y + x) / 4) = ang f (w * cos (π * y))
  let g x := f (w * cos (π * y) * cos (π * x))
  have p : Function.Periodic g 1 := fun x => by simp [g, mul_add, e]
  have a := p.intervalIntegral_add_zsmul_eq 2 0 (ii (by fun_prop))
  --> a : ∫ (x : ℝ) in 0..0 + 2 • 1, g x = 2 • ∫ (x : ℝ) in 0..0 + 1, g x
  have b := shift (g := fun x => g (2 * x)) (fun x => by rw [← p (2 * x), ← p (2 * x + 1)]; ring_nf) (y / 2)
  --> b : ∫ (x : ℝ) in 0..1, g (2 * x) = ∫ (x : ℝ) in 0..1, g (2 * (x + y / 2))
  rw [integral_comp_mul_left g two_ne_zero] at b
  --> b : 2⁻¹ • ∫ (x : ℝ) in 2 * 0..2 * 1, g x = ∫ (x : ℝ) in 0..1, g (2 * (x + y / 2))
  norm_num at a b
  --> a : ∫ (x : ℝ) in 0..2, g x = 2 * ∫ (x : ℝ) in 0..1, g x
  --> b : 1 / 2 * ∫ (x : ℝ) in 0..2, g x = ∫ (x : ℝ) in 0..1, g (2 * (x + y / 2))
  refine Eq.trans (integral_congr fun x _ => ?_) (b.symm.trans (by rw [a]; /-> ⊢ 1 / 2 * (2 * ∫ (x : ℝ) in 0..1, g x) = ang f (w * cos (π * y)) -/ simp [ang, g]))
  --> x : ℝ;  x✝ : x ∈ Set.uIcc 0 1  ⊢ f (w * band x (y + x) / 4) = g (2 * (x + y / 2))
  simp only [g, band, ← mul_add, cos_add_cos]
  --> ⊢ f (w * (2 * (2 * cos (2 * π * (x + (y + x)) / 2) * cos ((2 * π * x - 2 * π * (y + x)) / 2))) / 4) = f (w * cos (π * y) * cos (π * (2 * (x + y / 2))))
  rw [← cos_neg (π * y)]; /-> ⊢ … = f (w * cos (-(π * y)) * cos (π * (2 * (x + y / 2)))) -/ ring_nf

lemma ang_mul (c : ℝ) : (ang fun v => c * f v) = fun w => c * ang f w := by ext; /-> ⊢ ang (fun v => c * f v) x✝ = c * ang f x✝ -/ simp [ang]

theorem board_value {u : ℝ} (u0 : 0 < u) : ∃ v, hyp v = √((√(1 + 16 / u ^ 2) + 1) / 2) ∧
    av (fun x => √(u ^ 2 + x ^ 2)) = u * ((eE v - eK v) * (eE v - eK v) + eE v * eE v) ∧
    av (stiff u) + u * (eK v * (eE v + (eE v - eK v)) / √(1 + 16 / u ^ 2)) / 2 = u * (eK v * eK v) / 2 := by
  have r1 : 1 ≤ √(1 + 16 / u ^ 2) := one_le_sqrt.2 (le_add_of_nonneg_right (by positivity))
  have r2 := sq_sqrt (by positivity : 0 ≤ 1 + 16 / u ^ 2)
  --> r2 : √(1 + 16 / u ^ 2) ^ 2 = 1 + 16 / u ^ 2
  generalize √(1 + 16 / u ^ 2) = r at *
  --> r : ℝ;  r1 : 1 ≤ r;  r2 : r ^ 2 = 1 + 16 / u ^ 2
  --> ⊢ ∃ v, hyp v = √((r + 1) / 2) ∧ … ∧ av (stiff u) + u * (eK v * (eE v + (eE v - eK v)) / r) / 2 = u * (eK v * eK v) / 2
  obtain ⟨v, v0, rfl⟩ : ∃ v, 0 ≤ v ∧ r = 1 + 2 * (v * v) :=
    ⟨√((r - 1) / 2), sqrt_nonneg _, by rw [mul_self_sqrt (by linarith)]; /-> ⊢ r = 1 + 2 * ((r - 1) / 2) -/ ring⟩
  --> ⊢ ∃ v_1, hyp v_1 = √((1 + 2 * (v * v) + 1) / 2) ∧ (av fun x => √(u ^ 2 + x ^ 2)) = u * ((eE v_1 - eK v_1) * (eE v_1 - eK v_1) + eE v_1 * eE v_1) ∧ av (stiff u) + u * (eK v_1 * (eE v_1 + (eE v_1 - eK v_1)) / (1 + 2 * (v * v))) / 2 = u * (eK v_1 * eK v_1) / 2
  have := hyp_pos v
  --> this : 0 < hyp v
  have w : 2 * v * hyp v = 4 / u := (sq_eq_sq₀ (by positivity) (by positivity)).1 (by
    --> ⊢ (2 * v * hyp v) ^ 2 = (4 / u) ^ 2
    linear_combination r2 - 4 * v ^ 2 * hyp_sq v)
  obtain ⟨k, d, e⟩ := clausen v
  --> k : ang eK (2 * v * hyp v) = eK v ^ 2
  --> d : (1 + 2 * (v * v)) * ang eD (2 * v * hyp v) = 2 * eK v * eE v - eK v ^ 2
  --> e : ang eE (2 * v * hyp v) = (eE v - eK v) ^ 2 + eE v ^ 2
  rw [w] at k d e
  --> k : ang eK (4 / u) = eK v ^ 2;  d : (1 + 2 * (v * v)) * ang eD (4 / u) = 2 * eK v * eE v - eK v ^ 2
  --> e : ang eE (4 / u) = (eE v - eK v) ^ 2 + eE v ^ 2
  have s x : √(u ^ 2 + x ^ 2) = u * hyp (4 / u * x / 4) := by
    rw [sqrt_eq_iff_eq_sq (by positivity) (mul_pos u0 (hyp_pos _)).le, mul_pow, hyp, sq_sqrt (opos _).le]
    --> ⊢ u ^ 2 + x ^ 2 = u ^ 2 * (1 + 4 / u * x / 4 * (4 / u * x / 4))
    field_simp
  refine ⟨v, by unfold hyp; congr 1; ring, ?_, ?_⟩
  --> ⊢ (av fun x => √(u ^ 2 + x ^ 2)) = u * ((eE v - eK v) * (eE v - eK v) + eE v * eE v)
  · simp only [s]
    --> ⊢ (av fun x => u * hyp (4 / u * x / 4)) = u * ((eE v - eK v) * (eE v - eK v) + eE v * eE v)
    rw [av_rot (f := fun x => u * hyp x) (continuous_const.mul th_hyp.c1) (by simp [hyp]), ang_mul, ang_mul, ← eE]
    --> ⊢ (fun w => u * ang eE w) (4 / u) = u * ((eE v - eK v) * (eE v - eK v) + eE v * eE v)
    simp only [e, sq]
  --> ⊢ av (stiff u) + u * (eK v * (eE v + (eE v - eK v)) / (1 + 2 * (v * v))) / 2 = u * (eK v * eK v) / 2
  have t : stiff u = fun x => -u / 2 * ((1 / hyp (4 / u * x / 4)) ^ 3 - 1 / hyp (4 / u * x / 4)) := by
    ext x
    --> x : ℝ  ⊢ stiff u x = -u / 2 * ((1 / hyp (4 / u * x / 4)) ^ 3 - 1 / hyp (4 / u * x / 4))
    have a := hyp_pos (4 / u * x / 4)
    --> a : 0 < hyp (4 / u * x / 4)
    have b := hyp_sq (4 / u * x / 4)
    --> b : 4 / u * x / 4 * (4 / u * x / 4) = hyp (4 / u * x / 4) ^ 2 - 1
    rw [stiff, s]; generalize hyp (4 / u * x / 4) = y at *
    --> y : ℝ;  a : 0 < y;  b : 4 / u * x / 4 * (4 / u * x / 4) = y ^ 2 - 1
    --> ⊢ u ^ 2 * x ^ 2 / (2 * (u * y) ^ 3) = -u / 2 * ((1 / y) ^ 3 - 1 / y)
    field_simp at b ⊢; /-> b : x ^ 2 = u ^ 2 * (y ^ 2 - 1)  ⊢ x ^ 2 = -(u ^ 2 * (1 - y ^ 2)) -/ linarith
  rw [t, av_rot (f := fun x => -u / 2 * ((1 / hyp x) ^ 3 - 1 / hyp x)) (continuous_const.mul th_inv.c2) (by simp [hyp]),
    ang_mul, ang_mul, funext (ang_sub (th_inv.c1.fun_pow 3) th_inv.c1), eD_eq, ← eK]
  --> ⊢ (fun w => -u / 2 * ang (fun x => eD x - eK x) w) (4 / u) + … = u * (eK v * eK v) / 2
  simp only [ang_sub (f := eD) (thE.div tho opos).c1 thK.c1, k]
  --> ⊢ -u / 2 * (ang eD (4 / u) - eK v ^ 2) + … = u * (eK v * eK v) / 2
  field_simp; /-> ⊢ -((ang eD (4 / u) - eK v ^ 2) * (1 + 2 * v ^ 2)) + eK v * (eE v + (eE v - eK v)) = eK v ^ 2 * (1 + 2 * v ^ 2) -/ linear_combination -d

/-- `i` and `j` are Gauss's two integrals for the pair `a`, `b`. -/
def Ell (a b i j : ℝ) := 0 < b ∧ ∃ v, a = b * hyp v ∧ i = eK v / b ∧ j = b * eE v

lemma Ell.step {a b i j : ℝ} (p : Ell a b i j) : Ell ((a + b) / 2) √(a * b) i ((j + a * b * i) / 2) := by
  obtain ⟨b0, v, rfl, rfl, rfl⟩ := p
  --> b0 : 0 < b;  v : ℝ
  --> ⊢ Ell ((b * hyp v + b) / 2) (√(b * hyp v * b)) (eK v / b) ((b * eE v + b * hyp v * b * (eK v / b)) / 2)
  obtain ⟨k, e⟩ := landen v
  --> k : eK ((√(hyp v) * √(hyp v) - 1) / (2 * √(hyp v))) / √(hyp v) = eK v
  --> e : √(hyp v) * (2 * eE ((√(hyp v) * √(hyp v) - 1) / (2 * √(hyp v))) - eK ((√(hyp v) * √(hyp v) - 1) / (2 * √(hyp v)))) = eE v
  have t0 := sqrt_pos.2 (hyp_pos v)
  --> t0 : 0 < √(hyp v)
  have t2 := sq_sqrt (hyp_pos v).le
  --> t2 : √(hyp v) ^ 2 = hyp v
  generalize √(hyp v) = t at *
  --> t : ℝ;  k : eK ((t * t - 1) / (2 * t)) / t = eK v
  --> e : t * (2 * eE ((t * t - 1) / (2 * t)) - eK ((t * t - 1) / (2 * t))) = eE v;  t0 : 0 < t
  --> t2 : t ^ 2 = hyp v
  have s : √(b * t ^ 2 * b) = b * t := by rw [sqrt_eq_iff_eq_sq (by positivity) (by positivity)]; /-> ⊢ b * t ^ 2 * b = (b * t) ^ 2 -/ ring
  have x : hyp ((t * t - 1) / (2 * t)) = (t ^ 2 + 1) / (2 * t) := by
    rw [hyp, sqrt_eq_iff_eq_sq (opos _).le (by positivity)]; field_simp; /-> ⊢ t ^ 2 * 2 ^ 2 + (t ^ 2 - 1) ^ 2 = (t ^ 2 + 1) ^ 2 -/ ring
  generalize (t * t - 1) / (2 * t) = y at *
  --> y : ℝ;  k : eK y / t = eK v;  e : t * (2 * eE y - eK y) = eE v;  x : hyp y = (t ^ 2 + 1) / (2 * t)
  rw [← t2, s, ← k, ← e]
  --> ⊢ Ell ((b * t ^ 2 + b) / 2) (b * t) (eK y / t / b) ((b * (t * (2 * eE y - eK y)) + b * t ^ 2 * b * (eK y / t / b)) / 2)
  refine ⟨by positivity, y, by rw [x]; field_simp, by field_simp, by field_simp; /-> ⊢ 2 * eE y - eK y + eK y = 2 * eE y -/ ring⟩

lemma Ell.bounds {a b i j : ℝ} (p : Ell a b i j) : (b ≤ j ∧ j ≤ a) ∧ b ≤ 1 / i ∧ 1 / i ≤ a := by
  obtain ⟨b0, v, rfl, rfl, rfl⟩ := p
  --> b0 : 0 < b;  v : ℝ
  --> ⊢ (b ≤ b * eE v ∧ b * eE v ≤ b * hyp v) ∧ b ≤ 1 / (eK v / b) ∧ 1 / (eK v / b) ≤ b * hyp v
  obtain ⟨⟨p, q⟩, r, s⟩ := e_bounds v
  --> p : 1 ≤ eE v;  q : eE v ≤ hyp v;  r : 1 / hyp v ≤ eK v;  s : eK v ≤ 1
  rw [div_le_iff₀ (hyp_pos v)] at r
  --> r : 1 ≤ eK v * hyp v
  rw [one_div_div, le_div_iff₀ (eK_pos v), div_le_iff₀ (eK_pos v)]
  --> ⊢ (b ≤ b * eE v ∧ b * eE v ≤ b * hyp v) ∧ b * eK v ≤ b ∧ b ≤ b * hyp v * eK v
  refine ⟨⟨?_, ?_⟩, ?_, ?_⟩ <;> nlinarith
end
end FK

/-! ## Interval arithmetic and the arithmetic-geometric mean, run by the kernel -/
namespace FK
section
open Real

/-- Makes the kernel evaluate `n` once. -/
noncomputable def force {α : Type} (n : ℕ) (f : ℕ → α) : α := Nat.rec (f 0) (fun k _ => f (Nat.add k 1)) n
@[simp] lemma force_eq {α : Type} (n : ℕ) (f : ℕ → α) : force n f = f n := by cases n <;> rfl

structure Iv where
  lo : ℕ
  hi : ℕ

noncomputable def Iv.use {α : Type} (x : Iv) (f : ℕ → ℕ → α) : α :=
  x.rec fun a b => force a fun a => force b fun b => f a b
@[simp] lemma Iv.use_eq {α : Type} (x : Iv) (f : ℕ → ℕ → α) : x.use f = f x.lo x.hi := by
  cases x; /-> lo✝ hi✝ : ℕ  ⊢ { lo := lo✝, hi := hi✝ }.use f = f { lo := lo✝, hi := hi✝ }.lo { lo := lo✝, hi := hi✝ }.hi -/ simp [Iv.use]
noncomputable def Iv.as {α : Type} (x : Iv) (f : Iv → α) : α := x.use fun a b => f ⟨a, b⟩
@[simp] lemma Iv.as_eq {α : Type} (x : Iv) (f : Iv → α) : x.as f = f x := by simp [Iv.as]

/-- The interval contains `r`, in units of `2 ^ -P`. -/
def Iv.Has (P : ℕ) (x : Iv) (r : ℝ) := x.lo ≤ r * 2 ^ P ∧ r * 2 ^ P ≤ x.hi

/-- A guess at the root of `X`, which has about `2 p` bits. Nothing is proved about it. -/
noncomputable def guess (fuel : ℕ) : ℕ → ℕ → ℕ := fuel.rec (fun _ _ => 1) fun _ go X p =>
  cond (p.ble 256) (Nat.rec (motive := fun _ => ℕ) (2 ^ p) (fun _ s => force s fun s => (s + X / s) / 2) 30) <|
    force (p / 2 - 32) fun h => force (X >>> (2 * h)) fun Y => force (p - h) fun q => force (go Y q - 2) fun s =>
      s <<< h + ((X - (s * s) <<< (2 * h)) >>> h) / (2 * s)

/-- Encloses `a / b` and `c / d`, with only one long division if they are close. -/
noncomputable def Iv.quot (a b c d : ℕ) : Iv := force (a / b) fun l => ⟨l, l + (c - d * l) / d + 1⟩

section
variable (P : ℕ) (x y : Iv)
noncomputable def Iv.rat (a b : ℕ) : Iv := ⟨a <<< P / b, a <<< P / b + 1⟩
noncomputable def Iv.add : Iv := x.use fun a b => y.use fun c d => ⟨a + c, b + d⟩
noncomputable def Iv.sub : Iv := x.use fun a b => y.use fun c d => ⟨a - d, b - c⟩
noncomputable def Iv.span : Iv := x.use fun a _ => y.use fun _ d => ⟨a, d⟩
noncomputable def Iv.scale (m n : ℕ) : Iv := x.use fun a b => ⟨a * m / n, b * m / n + 1⟩
noncomputable def Iv.mul : Iv := x.use fun a b => y.use fun c d => force (1 <<< P) fun s => .quot (a * c) s (b * d) s
/-- This assumes that the divisor is at least 1. -/
noncomputable def Iv.div : Iv := x.use fun a b => y.use fun c d => .quot (a <<< P) d (b <<< P) (c - 1 + 1)
noncomputable def Iv.root : Iv := x.use fun a b => force (a <<< P) fun X => force (guess 40 X P + 1) fun s =>
  force (s * s) fun t => ⟨s - ((t - X) / s + 1), s + ((b <<< P - t) / s + 1)⟩
end

variable {P : ℕ} {x y : Iv} {r s : ℝ}

lemma up_div (a b : ℕ) : (a : ℝ) / b ≤ (a / b + 1 : ℕ) := by
  have := Nat.lt_floor_add_one ((a : ℝ) / b)
  rw [Nat.floor_div_eq_div] at this; push_cast; linarith

lemma cast_tsub (a b : ℕ) : ((a - b : ℕ) : ℝ) = max ((a : ℝ) - b) 0 := by
  rcases le_total a b with h | h <;> simp [h]

lemma Iv.Has.pos (p : x.Has P r) : 0 ≤ r :=
  nonneg_of_mul_nonneg_left ((Nat.cast_nonneg _).trans p.1) (by positivity)

lemma Iv.Has.eq (p : x.Has P r) (h : r = s) : x.Has P s := h ▸ p

lemma has_div {a b c d : ℕ} (p : (a : ℝ) / b ≤ r * 2 ^ P) (q : r * 2 ^ P ≤ (c : ℝ) / d) :
    Iv.Has P ⟨a / b, c / d + 1⟩ r := ⟨Nat.cast_div_le.trans p, q.trans (up_div _ _)⟩

lemma has_quot {a b c d : ℕ} (p : (a : ℝ) / b ≤ r * 2 ^ P) (q : r * 2 ^ P ≤ (c : ℝ) / d) :
    (Iv.quot a b c d).Has P r := by
  rw [Iv.quot, force_eq, Nat.sub_mul_div]
  --> ⊢ Iv.Has P { lo := a / b, hi := a / b + (c / d - a / b) + 1 } r
  exact ⟨(has_div p q).1, (has_div p q).2.trans (Nat.cast_le.2 (Nat.succ_le_succ le_add_tsub))⟩

lemma has_rat (P a b : ℕ) : (Iv.rat P a b).Has P (a / b) := by
  apply has_div <;> simp [Nat.shiftLeft_eq, mul_div_right_comm]

lemma Iv.Has.add (p : x.Has P r) (q : y.Has P s) : (x.add y).Has P (r + s) := by
  simp only [Iv.add, Iv.use_eq, Iv.Has, Nat.cast_add] at *; /-> p : ↑x.lo ≤ r * 2 ^ P ∧ r * 2 ^ P ≤ ↑x.hi;  q : ↑y.lo ≤ s * 2 ^ P ∧ s * 2 ^ P ≤ ↑y.hi  ⊢ ↑x.lo + ↑y.lo ≤ (r + s) * 2 ^ P ∧ (r + s) * 2 ^ P ≤ ↑x.hi + ↑y.hi -/ grind

lemma Iv.Has.sub (p : x.Has P r) (q : y.Has P s) (h : s ≤ r) : (x.sub y).Has P (r - s) := by
  have : 0 ≤ (r - s) * 2 ^ P := mul_nonneg (sub_nonneg.2 h) (by positivity)
  simp only [Iv.sub, Iv.use_eq, Iv.Has, cast_tsub] at *; /-> p : ↑x.lo ≤ r * 2 ^ P ∧ r * 2 ^ P ≤ ↑x.hi;  q : ↑y.lo ≤ s * 2 ^ P ∧ s * 2 ^ P ≤ ↑y.hi  ⊢ max (↑x.lo - ↑y.hi) 0 ≤ (r - s) * 2 ^ P ∧ (r - s) * 2 ^ P ≤ max (↑x.hi - ↑y.lo) 0 -/ grind

lemma Iv.Has.span (p : x.Has P r) (q : y.Has P s) {t : ℝ} (h : r ≤ t ∧ t ≤ s) : (x.span y).Has P t := by
  simp only [Iv.span, Iv.use_eq]
  --> ⊢ Has P { lo := x.lo, hi := y.hi } t
  exact ⟨p.1.trans (by grw [h.1]), le_trans (by grw [h.2]) q.2⟩

lemma Iv.Has.scale (p : x.Has P r) (m n : ℕ) : (x.scale m n).Has P (m / n * r) := by
  simp only [Iv.scale, Iv.use_eq]
  --> ⊢ Has P { lo := x.lo * m / n, hi := x.hi * m / n + 1 } (↑m / ↑n * r)
  apply has_div <;> push_cast
  --> ⊢ ↑x.lo * ↑m / ↑n ≤ ↑m / ↑n * r * 2 ^ P
  · grw [p.1]; apply le_of_eq; /-> ⊢ r * 2 ^ P * ↑m / ↑n = ↑m / ↑n * r * 2 ^ P -/ ring
  --> ⊢ ↑m / ↑n * r * 2 ^ P ≤ ↑x.hi * ↑m / ↑n
  · grw [← p.2]; apply le_of_eq; /-> ⊢ ↑m / ↑n * r * 2 ^ P = r * 2 ^ P * ↑m / ↑n -/ ring

lemma Iv.Has.mul (p : x.Has P r) (q : y.Has P s) : (x.mul P y).Has P (r * s) := by
  have := p.pos; have := q.pos
  --> this✝ : 0 ≤ r;  this : 0 ≤ s
  simp only [Iv.mul, Iv.use_eq, force_eq, Nat.one_shiftLeft]
  --> ⊢ Has P (quot (x.lo * y.lo) (2 ^ P) (x.hi * y.hi) (2 ^ P)) (r * s)
  apply has_quot <;> push_cast
  --> ⊢ ↑x.lo * ↑y.lo / 2 ^ P ≤ r * s * 2 ^ P
  · grw [p.1, q.1]; apply le_of_eq; /-> ⊢ r * 2 ^ P * (s * 2 ^ P) / 2 ^ P = r * s * 2 ^ P -/ field_simp
  --> ⊢ r * s * 2 ^ P ≤ ↑x.hi * ↑y.hi / 2 ^ P
  · grw [← p.2, ← q.2]; apply le_of_eq; /-> ⊢ r * s * 2 ^ P = r * 2 ^ P * (s * 2 ^ P) / 2 ^ P -/ field_simp

lemma Iv.Has.div (p : x.Has P r) (q : y.Has P s) (h : 1 ≤ s) : (x.div P y).Has P (r / s) := by
  have := p.pos
  --> this : 0 ≤ r
  have a : ((y.lo - 1 + 1 : ℕ) : ℝ) ≤ s * 2 ^ P := by
    have := one_le_mul_of_one_le_of_one_le h (one_le_pow₀ (n := P) one_le_two)
    --> this : 1 ≤ s * 2 ^ P
    have := q.1
    --> this : ↑y.lo ≤ s * 2 ^ P
    simp only [Nat.cast_add, cast_tsub, Nat.cast_one]; /-> ⊢ max (↑y.lo - 1) 0 + 1 ≤ s * 2 ^ P -/ grind
  simp only [Iv.div, Iv.use_eq, Nat.shiftLeft_eq]
  --> ⊢ Has P (quot (x.lo * 2 ^ P) y.hi (x.hi * 2 ^ P) (y.lo - 1 + 1)) (r / s)
  apply has_quot <;> simp only [Nat.cast_mul, Nat.cast_pow, Nat.cast_ofNat]
  --> ⊢ ↑x.lo * 2 ^ P / ↑y.hi ≤ r / s * 2 ^ P
  · grw [p.1, ← q.2]; apply le_of_eq; /-> ⊢ r * 2 ^ P * 2 ^ P / (s * 2 ^ P) = r / s * 2 ^ P -/ field_simp
  --> ⊢ r / s * 2 ^ P ≤ ↑x.hi * 2 ^ P / ↑(y.lo - 1 + 1)
  · grw [← p.2, a]; apply le_of_eq; /-> ⊢ r / s * 2 ^ P = r * 2 ^ P * 2 ^ P / (s * 2 ^ P) -/ field_simp

lemma Iv.Has.root (p : x.Has P r) : (x.root P).Has P √r := by
  simp only [Iv.root, Iv.use_eq, force_eq, Nat.shiftLeft_eq, Iv.Has]
  --> ⊢ ↑(guess 40 (x.lo * 2 ^ P) P + 1 - (((guess 40 (x.lo * 2 ^ P) P + 1) * (guess 40 (x.lo * 2 ^ P) P + 1) - x.lo * 2 ^ P) / (guess 40 (x.lo * 2 ^ P) P + 1) + 1)) ≤ √r * 2 ^ P ∧ √r * 2 ^ P ≤ ↑(guess 40 (x.lo * 2 ^ P) P + 1 + ((x.hi * 2 ^ P - (guess 40 (x.lo * 2 ^ P) P + 1) * (guess 40 (x.lo * 2 ^ P) P + 1)) / (guess 40 (x.lo * 2 ^ P) P + 1) + 1))
  have z : (0 : ℝ) < (guess 40 (x.lo * 2 ^ P) P + 1 : ℕ) := Nat.cast_pos.2 (Nat.succ_pos _)
  generalize guess 40 (x.lo * 2 ^ P) P + 1 = s at z
  --> s : ℕ;  z : 0 < ↑s
  --> ⊢ ↑(s - ((s * s - x.lo * 2 ^ P) / s + 1)) ≤ √r * 2 ^ P ∧ √r * 2 ^ P ≤ ↑(s + ((x.hi * 2 ^ P - s * s) / s + 1))
  have e : (√r * 2 ^ P) ^ 2 = r * 2 ^ P * 2 ^ P := by rw [mul_pow, sq_sqrt p.pos]; /-> ⊢ r * (2 ^ P) ^ 2 = r * 2 ^ P * 2 ^ P -/ ring
  have a : (x.lo * 2 ^ P : ℕ) ≤ (√r * 2 ^ P) ^ 2 := by push_cast; /-> ⊢ ↑x.lo * 2 ^ P ≤ (√r * 2 ^ P) ^ 2 -/ grw [e, p.1]
  have b : (√r * 2 ^ P) ^ 2 ≤ (x.hi * 2 ^ P : ℕ) := by push_cast; /-> ⊢ (√r * 2 ^ P) ^ 2 ≤ ↑x.hi * 2 ^ P -/ grw [e, p.2]
  have c : 0 ≤ √r * 2 ^ P := by positivity
  generalize √r * 2 ^ P = t at a b c
  --> t : ℝ;  a : ↑(x.lo * 2 ^ P) ≤ t ^ 2;  b : t ^ 2 ≤ ↑(x.hi * 2 ^ P);  c : 0 ≤ t
  --> ⊢ ↑(s - ((s * s - x.lo * 2 ^ P) / s + 1)) ≤ t ∧ t ≤ ↑(s + ((x.hi * 2 ^ P - s * s) / s + 1))
  generalize x.lo * 2 ^ P = A at a
  --> A : ℕ;  a : ↑A ≤ t ^ 2
  --> ⊢ ↑(s - ((s * s - A) / s + 1)) ≤ t ∧ t ≤ ↑(s + ((x.hi * 2 ^ P - s * s) / s + 1))
  generalize x.hi * 2 ^ P = B at b
  --> B : ℕ;  b : t ^ 2 ≤ ↑B  ⊢ ↑(s - ((s * s - A) / s + 1)) ≤ t ∧ t ≤ ↑(s + ((B - s * s) / s + 1))
  have u := up_div (s * s - A) s
  --> u : ↑(s * s - A) / ↑s ≤ ↑((s * s - A) / s + 1)
  have v := up_div (B - s * s) s
  --> v : ↑(B - s * s) / ↑s ≤ ↑((B - s * s) / s + 1)
  rw [div_le_iff₀ z, cast_tsub, max_le_iff, Nat.cast_mul] at u v
  --> u : ↑s * ↑s - ↑A ≤ ↑((s * s - A) / s + 1) * ↑s ∧ 0 ≤ ↑((s * s - A) / s + 1) * ↑s
  --> v : ↑B - ↑s * ↑s ≤ ↑((B - s * s) / s + 1) * ↑s ∧ 0 ≤ ↑((B - s * s) / s + 1) * ↑s
  generalize (s * s - A) / s + 1 = m at u
  --> m : ℕ;  u : ↑s * ↑s - ↑A ≤ ↑m * ↑s ∧ 0 ≤ ↑m * ↑s  ⊢ ↑(s - m) ≤ t ∧ t ≤ ↑(s + ((B - s * s) / s + 1))
  generalize (B - s * s) / s + 1 = n at v
  --> n : ℕ;  v : ↑B - ↑s * ↑s ≤ ↑n * ↑s ∧ 0 ≤ ↑n * ↑s  ⊢ ↑(s - m) ≤ t ∧ t ≤ ↑(s + n)
  have : (0 : ℝ) ≤ m := by positivity
  rw [cast_tsub, Nat.cast_add]
  --> ⊢ max (↑s - ↑m) 0 ≤ t ∧ t ≤ ↑s + ↑n
  refine ⟨max_le ?_ c, le_of_sq_le_sq (by nlinarith) (by positivity)⟩
  --> ⊢ ↑s - ↑m ≤ t
  by_contra! h
  --> h : t < ↑s - ↑m  ⊢ False
  nlinarith [mul_nonneg this c, mul_nonneg this (sub_pos.2 h).le]

noncomputable def gauss (P : ℕ) (f : Iv → Iv → Bool) (n : ℕ) : ℕ → Iv → Iv → Iv → Bool :=
  n.rec (fun m a b t => (b.span a).as fun g => ((Iv.rat P 1 1).div P g).as fun i =>
      ((g.scale m 1).sub (i.mul P t)).as fun j => f i j)
    fun _ go m a b t => (a.mul P b).as fun c => ((a.add b).scale 1 2).as fun a => (c.root P).as fun b =>
      (t.add (c.scale m 1)).as fun t => force (2 * m) fun m => go m a b t

lemma gauss_ok {f : Iv → Iv → Bool} {i j : ℝ} (i0 : 0 < i) (i1 : i ≤ 1) (j0 : 0 ≤ j) (n : ℕ) :
    ∀ (m : ℕ) (A B T : Iv) (a b t k : ℝ), gauss P f n m A B T = true → A.Has P a → B.Has P b → T.Has P t → Ell a b i k →
      m * k = j + i * t → ∃ I J : Iv, I.Has P i ∧ J.Has P j ∧ f I J = true := by
  induction n with
  | zero =>
    --> ⊢ ∀ (m : ℕ) (A B T : Iv) (a b t k : ℝ), gauss P f 0 m A B T = true → …
    intro m A B T a b t k h p q r e l
    --> m : ℕ;  A B T : Iv;  a b t k : ℝ;  h : gauss P f 0 m A B T = true;  p : Iv.Has P A a
    --> q : Iv.Has P B b;  r : Iv.Has P T t;  e : Ell a b i k;  l : ↑m * k = j + i * t
    simp only [gauss, Iv.as_eq] at h
    --> h : Nat.rec (motive := fun x => ℕ → Iv → Iv → Iv → Bool) (fun m a b t => f (Iv.div P (Iv.rat P 1 1) (b.span a)) (((b.span a).scale m 1).sub (Iv.mul P (Iv.div P (Iv.rat P 1 1) (b.span a)) t))) (fun x go m a b t => force (2 * m) fun m_1 => go m_1 ((a.add b).scale 1 2) (Iv.root P (Iv.mul P a b)) (t.add ((Iv.mul P a b).scale m 1))) 0 m A B T = true
    have I := ((has_rat P 1 1).div (q.span p e.bounds.2) (one_le_one_div i0 i1)).eq (s := i) (by simp)
    --> I : Iv.Has P (Iv.div P (Iv.rat P 1 1) (B.span A)) i
    exact ⟨_, _, I, (((q.span p e.bounds.1).scale m 1).sub (I.mul r) (by simp; linarith)).eq (by simp; linarith), h⟩
  | succ n ih =>
    --> ih : ∀ (m : ℕ) (A B T : Iv) (a b t k : ℝ), gauss P f n m A B T = true → Iv.Has P A a → Iv.Has P B b → Iv.Has P T t → Ell a b i k → ↑m * k = j + i * t → ∃ I J, Iv.Has P I i ∧ Iv.Has P J j ∧ f I J = true
    --> ⊢ ∀ (m : ℕ) (A B T : Iv) (a b t k : ℝ), gauss P f (n + 1) m A B T = true → …
    intro m A B T a b t k h p q r e l
    --> m : ℕ;  A B T : Iv;  a b t k : ℝ;  h : gauss P f (n + 1) m A B T = true;  p : Iv.Has P A a
    --> q : Iv.Has P B b;  r : Iv.Has P T t;  e : Ell a b i k;  l : ↑m * k = j + i * t
    refine ih (2 * m) _ _ _ _ _ _ _ ?_ (((p.add q).scale 1 2).eq (by push_cast; ring)) (p.mul q).root
      (r.add ((p.mul q).scale m 1)) e.step (by push_cast; /-> ⊢ 2 * ↑m * ((k + a * b * i) / 2) = j + i * (t + ↑m / 1 * (a * b)) -/ linarith)
    --> ⊢ gauss P f n (2 * m) ((A.add B).scale 1 2) (Iv.root P (Iv.mul P A B)) (T.add ((Iv.mul P A B).scale m 1)) = true
    simpa only [gauss, Iv.as_eq, force_eq] using h

/-- Hands `f` the checkerboard's gain and the edge of its proved phase, for `u = p / q`. -/
noncomputable def boardRun (P n p q : ℕ) (f : Iv → Iv → Bool) : Bool :=
  ((Iv.rat P (p * p + 16 * q * q) (p * p)).root P).as fun r => (Iv.rat P 1 1).as fun o =>
  (((r.add o).scale 1 2).root P).as fun a => gauss P (fun k e => (e.sub k).as fun d =>
    f (((d.mul P d).add (e.mul P e)).scale p q)
      ((((k.mul P k).sub ((k.mul P (e.add d)).div P r)).scale p q).scale 1 2)) n 1 a o ⟨0, 0⟩

lemma boardRun_ok {n p q : ℕ} {f : Iv → Iv → Bool} {u : ℝ} (u0 : 0 < u) (hu : u = p / q)
    (h : boardRun P n p q f = true) :
    ∃ G M : Iv, G.Has P (av fun x => √(u ^ 2 + x ^ 2)) ∧ M.Has P (av (stiff u)) ∧ f G M = true := by
  obtain ⟨v, a, b, c⟩ := board_value u0
  --> v : ℝ;  a : hyp v = √((√(1 + 16 / u ^ 2) + 1) / 2)
  --> b : (av fun x => √(u ^ 2 + x ^ 2)) = u * ((eE v - eK v) * (eE v - eK v) + eE v * eE v)
  --> c : av (stiff u) + u * (eK v * (eE v + (eE v - eK v)) / √(1 + 16 / u ^ 2)) / 2 = u * (eK v * eK v) / 2
  obtain ⟨⟨e1, -⟩, -, k1⟩ := e_bounds v
  --> e1 : 1 ≤ eE v;  k1 : eK v ≤ 1
  obtain ⟨p0, q0⟩ := div_ne_zero_iff.1 (hu ▸ u0.ne')
  --> p0 : ↑p ≠ 0;  q0 : ↑q ≠ 0
  simp only [boardRun, Iv.as_eq] at h
  --> h : gauss P (fun k e => f (((Iv.mul P (e.sub k) (e.sub k)).add (Iv.mul P e e)).scale p q) ((((Iv.mul P k k).sub (Iv.div P (Iv.mul P k (e.add (e.sub k))) (Iv.root P (Iv.rat P (p * p + 16 * q * q) (p * p))))).scale p q).scale 1 2)) n 1 (Iv.root P (((Iv.root P (Iv.rat P (p * p + 16 * q * q) (p * p))).add (Iv.rat P 1 1)).scale 1 2)) (Iv.rat P 1 1) { lo := 0, hi := 0 } = true
  have r := ((has_rat P (p * p + 16 * q * q) (p * p)).eq (s := 1 + 16 / u ^ 2) (by rw [hu]; push_cast; field_simp)).root
  --> r : Iv.Has P (Iv.root P (Iv.rat P (p * p + 16 * q * q) (p * p))) √(1 + 16 / u ^ 2)
  have o := (has_rat P 1 1).eq (s := 1) (by simp)
  --> o : Iv.Has P (Iv.rat P 1 1) 1
  obtain ⟨K, E, k, e, h⟩ := gauss_ok (j := eE v) (eK_pos v) k1 (by linarith) n _ _ _ _ (hyp v) 1 0 (eE v) h
    (((r.add o).scale 1 2).root.eq (by rw [a]; congr 1; push_cast; ring)) o (by simp [Iv.Has])
    ⟨one_pos, v, by simp⟩ (by simp)
  --> K E : Iv;  k : Iv.Has P K (eK v);  e : Iv.Has P E (eE v)
  --> h : f (((Iv.mul P (E.sub K) (E.sub K)).add (Iv.mul P E E)).scale p q) ((((Iv.mul P K K).sub (Iv.div P (Iv.mul P K (E.add (E.sub K))) …)).scale p q).scale 1 2) = true
  have d := e.sub k (by linarith)
  --> d : Iv.Has P (E.sub K) (eE v - eK v)
  have z : 0 ≤ av (stiff u) := intervalIntegral.integral_nonneg zero_le_one fun _ _ =>
    intervalIntegral.integral_nonneg zero_le_one fun _ _ => by unfold stiff; /-> x✝² : x✝³ ∈ Set.Icc 0 1;  x✝ : x✝¹ ∈ Set.Icc 0 1  ⊢ 0 ≤ u ^ 2 * band x✝³ x✝¹ ^ 2 / (2 * √(u ^ 2 + band x✝³ x✝¹ ^ 2) ^ 3) -/ positivity
  exact ⟨_, _, (((d.mul d).add (e.mul e)).scale p q).eq (by rw [b, hu]),
    ((((k.mul k).sub ((k.mul (e.add d)).div r (one_le_sqrt.2 (le_add_of_nonneg_right (by positivity))))
      (le_of_mul_le_mul_left (by linarith) u0)).scale p q).scale 1 2).eq (by rw [← hu]; push_cast; linarith), h⟩

lemma decimal (a n : ℕ) : (OfScientific.ofScientific a true n : ℝ) = a / 10 ^ n := by
  rw [← NNRat.cast_ofScientific, ← Rat.cast_nnratCast]
  show ((Rat.ofScientific a true n : ℚ) : ℝ) = _
  rw [Rat.ofScientific_true_def, Rat.mkRat_eq_div]; simp

lemma Iv.Has.lt (p : x.Has P r) {a b : ℕ} (z : 0 < b) (h : x.hi * b < a <<< P) : r < a / b := by
  rw [Nat.shiftLeft_eq] at h
  --> h : x.hi * b < a * 2 ^ P
  rify at h z
  --> h : ↑x.hi * ↑b < ↑a * 2 ^ P;  z : 0 < ↑b
  grw [← p.2, mul_right_comm] at h
  --> h : r * ↑b * 2 ^ P < ↑a * 2 ^ P
  exact (lt_div_iff₀ z).2 (lt_of_mul_lt_mul_right h (by positivity))

lemma Iv.Has.gt (p : x.Has P r) {a b : ℕ} (z : 0 < b) (h : a <<< P < x.lo * b) : a / b < r := by
  rw [Nat.shiftLeft_eq] at h
  --> h : a * 2 ^ P < x.lo * b
  rify at h z
  --> h : ↑a * 2 ^ P < ↑x.lo * ↑b;  z : 0 < ↑b
  grw [p.1, mul_right_comm] at h
  --> h : ↑a * 2 ^ P < r * ↑b * 2 ^ P
  exact (div_lt_iff₀ z).2 (lt_of_mul_lt_mul_right h (by positivity))

noncomputable def boardTest (P n p q m k a b d : ℕ) : Bool := boardRun P n p q fun G M =>
  G.use fun lo hi => M.use fun l _ => force (10 ^ d) fun t =>
    Nat.blt (m <<< P) (l * (k + 1)) && Nat.blt (hi * t) ((2 * a) <<< P) && Nat.blt ((2 * b) <<< P) (lo * t)

lemma boardTest_ok (P n p q m k a b d : ℕ) {u μ : ℝ} (h : 0 < u ∧ u = p / q ∧ μ = m / (k + 1))
    (t : boardTest P n p q m k a b d = true) : let g := av fun x => √(u ^ 2 + x ^ 2)
    Low u μ g ∧ g < 2 * (a / 10 ^ d) ∧ 2 * (b / 10 ^ d) < g := by
  obtain ⟨u0, hu, rfl⟩ := h
  --> u0 : 0 < u;  hu : u = ↑p / ↑q
  --> ⊢ let g := av fun x => √(u ^ 2 + x ^ 2); Low u (↑m / (↑k + 1)) g ∧ g < 2 * (↑a / 10 ^ d) ∧ 2 * (↑b / 10 ^ d) < g
  obtain ⟨G, M, g, s, t⟩ := boardRun_ok u0 hu t
  --> G M : Iv;  g : Iv.Has P G (av fun x => √(u ^ 2 + x ^ 2));  s : Iv.Has P M (av (stiff u))
  --> t : (G.use fun lo hi => M.use fun l x => force (10 ^ d) fun t => (m <<< P).blt (l * (k + 1)) && (hi * t).blt ((2 * a) <<< P) && ((2 * b) <<< P).blt (lo * t)) = true
  simp only [Iv.use_eq, force_eq, Bool.and_eq_true, Nat.blt_eq] at t
  --> t : (m <<< P < M.lo * (k + 1) ∧ G.hi * 10 ^ d < (2 * a) <<< P) ∧ (2 * b) <<< P < G.lo * 10 ^ d
  exact ⟨(low_board u0).less (by positivity) (by simpa using s.gt (by positivity) t.1.1),
    by simpa [mul_div_assoc] using g.lt (by positivity) t.1.2, by simpa [mul_div_assoc] using g.gt (by positivity) t.2⟩

theorem board_main (P n p q m k : ℕ) {a b d : ℕ}
    (h : 0 < repulsion / 2 ∧ repulsion / 2 = p / q ∧ ionPotential = m / (k + 1))
    (t : boardTest P n p q m k a b d = true) :
    Claim (-OfScientific.ofScientific a true d) ∧ ¬Claim (-OfScientific.ofScientific b true d) := by
  obtain ⟨l, x, y⟩ := boardTest_ok P n p q m k a b d h t
  --> l : Low (repulsion / 2) ionPotential (av fun x => √((repulsion / 2) ^ 2 + x ^ 2))
  --> x : (av fun x => √((repulsion / 2) ^ 2 + x ^ 2)) < 2 * (↑a / 10 ^ d)
  --> y : 2 * (↑b / 10 ^ d) < av fun x => √((repulsion / 2) ^ 2 + x ^ 2)
  rw [decimal, decimal]
  --> ⊢ Claim (-(↑a / 10 ^ d)) ∧ ¬Claim (-(↑b / 10 ^ d))
  exact ⟨l.claim x, board_not y⟩
end
end FK

theorem main : Facts → Claim (-1.178628456845601891418340…(1300000 characters)) ∧ ¬Claim (-1.178628456845601891418340…(1300000 characters)) :=
  fun _ => FK.board_main 4318646 20 3 2 1 9 (by norm_num [repulsion, ionPotential]) (by decide +kernel)
```
